# Two shapes of NeN⁺: bounds proved in Lean

## Problem

I want rigorous lower and upper bounds on the ground-state energy of NeN⁺ at a geometry A minus that at a geometry B, in hartree. A is NeN⁺ with its nuclei 2.7 bohr apart. B is NeN⁺ with its nuclei 3.366 bohr apart. The Hamiltonian is the nonrelativistic Coulomb one, with fixed point nuclei, and each energy includes their repulsion. The Lean file below gives their positions in bohr. Each energy is the infimum over states of every spin.

## Result

The exact value is between -1.08090 and 1.08817.

## The claim in Lean 4

```lean
import Mathlib

open MeasureTheory

abbrev Space := EuclideanSpace ℝ (Fin 3)

/-- `N` quantum particles: their masses, their potential energy, and a condition on their wave function. -/
structure Particles (N : ℕ) where
  mass : Fin N → ℝ
  potential : (Fin N → Space) → ℝ
  Allowed : ((Fin N → Space) → ℝ) → Prop

def Particles.IsState {N : ℕ} (S : Particles N) (ψ : (Fin N → Space) → ℝ) : Prop :=
  ContDiff ℝ (⊤ : ℕ∞) ψ ∧ HasCompactSupport ψ ∧ S.Allowed ψ ∧ ∫ x, ψ x ^ 2 = 1

noncomputable def kinetic {N : ℕ} (mass : Fin N → ℝ) (ψ : (Fin N → Space) → ℝ)
    (x : Fin N → Space) : ℝ :=
  ∑ i, ∑ k, fderiv ℝ ψ x (Pi.single i (EuclideanSpace.single k 1)) ^ 2 / (2 * mass i)

noncomputable def Particles.energy {N : ℕ} (S : Particles N) (ψ : (Fin N → Space) → ℝ) : ℝ :=
  ∫ x, (kinetic S.mass ψ x + S.potential x * ψ x ^ 2)

noncomputable def Particles.groundEnergy {N : ℕ} (S : Particles N) : ℝ :=
  sInf (S.energy '' {ψ | S.IsState ψ})

/-- The Pauli principle for electrons, of which the first `up` have spin up and the rest spin down. -/
def Pauli {N : ℕ} (up : ℕ) (ψ : (Fin N → Space) → ℝ) : Prop :=
  ∀ i j : Fin N, i ≠ j → (i.val < up ↔ j.val < up) → ∀ x, ψ (x ∘ Equiv.swap i j) = -ψ x

/-- The Coulomb energy of electrons at `x`, among nuclei given as (charge, position). -/
noncomputable def coulomb {N : ℕ} (nuclei : List (ℝ × Space)) (x : Fin N → Space) : ℝ :=
  ∑ i, ((∑ j ∈ Finset.Iio i, 1 / ‖x i - x j‖) - (nuclei.map fun n => n.1 / ‖x i - n.2‖).sum)

/-- The Coulomb repulsion of the nuclei, with each pair counted once. -/
noncomputable def nuclearRepulsion : List (ℝ × Space) → ℝ
  | [] => 0
  | n :: rest => (rest.map fun m => n.1 * m.1 / ‖n.2 - m.2‖).sum + nuclearRepulsion rest

/-- `N` electrons, `up` of them with spin up, among fixed nuclei. -/
noncomputable def molecule (N up : ℕ) (nuclei : List (ℝ × Space)) : Particles N where
  mass _ := 1
  potential x := coulomb nuclei x + nuclearRepulsion nuclei
  Allowed := Pauli up

/-- The same particles, with a further condition on their wave function. -/
def Particles.restrict {N : ℕ} (S : Particles N) (P : ((Fin N → Space) → ℝ) → Prop) : Particles N :=
  { S with Allowed := fun ψ => S.Allowed ψ ∧ P ψ }

/-- The same particles, with `V` added to their potential energy. -/
def Particles.perturb {N : ℕ} (S : Particles N) (V : (Fin N → Space) → ℝ) : Particles N :=
  { S with potential := fun x => S.potential x + V x }

/-- The energy levels, by the min-max principle. They are counted from 0, with multiplicity. -/
noncomputable def Particles.level {N : ℕ} (S : Particles N) (k : ℕ) : ℝ :=
  sInf {E | ∃ ψ : Fin (k + 1) → (Fin N → Space) → ℝ, ∀ c : Fin (k + 1) → ℝ, ∑ a, c a ^ 2 = 1 →
    S.IsState (∑ a, c a • ψ a) ∧ S.energy (∑ a, c a • ψ a) ≤ E}

noncomputable def mean {N : ℕ} (f ψ : (Fin N → Space) → ℝ) : ℝ :=
  ∫ x, f x * ψ x ^ 2

/-- The value of `A` in the ground state, or its least value if there are several: the lower limit of
`A ψ` as the energy of `ψ` tends to the lowest. -/
noncomputable def Particles.groundValue {N : ℕ} (S : Particles N) (A : ((Fin N → Space) → ℝ) → ℝ) : ℝ :=
  sSup {a | ∃ ε > 0, ∀ ψ, S.IsState ψ → S.energy ψ ≤ S.groundEnergy + ε → a ≤ A ψ}

noncomputable def geometryA : List (ℝ × Space) :=
  [(10, !₂[0, 0, -1.112]), (7, !₂[0, 0, 1.588])]

noncomputable def geometryB : List (ℝ × Space) :=
  [(10, !₂[0, 0, 1.386]), (7, !₂[0, 0, -1.98])]

noncomputable def quantity : ℝ :=
  (molecule 16 8 geometryA).groundEnergy
    - (molecule 16 8 geometryB).groundEnergy

def Claim (bound : ℝ) : Prop :=
  bound ≤ quantity
```

## Numerical facts

These assertions were checked in ball arithmetic. The proof assumes them, as the proposition `Facts` about exact real numbers, with their definitions in the namespace `Numerics`. A body of `...` stands for an array in the certificate.

```python
# Coefficient k of a polynomial of degree n that lies below a function on the cell from r to R.
# d is the function's kth derivative in x^2 at x = r, and low bounds that derivative for all x >= r.
def qm_cell(n: Nat, r: Real, R: Real, k: Nat, d: Real, low: Real) -> Real:
    return (d if k < n else low) * (R**2 - r**2)**k / factorial(k) if r < R else (low if k == 0 else 0)

def qm_below_gaussian(c: Real, a: Real, n: Nat, r: Real, R: Real, k: Nat) -> Real:
    d = c * (-a)**k * exp(-a * r**2)
    return qm_cell(n, r, R, k, d, min(0, d))

def qm_below_shell(c: Real, a: Real, n: Nat, r: Real, R: Real, k: Nat) -> Real:
    d = c / a * (-a)**k * exp(-a * r**2)
    return qm_cell(n, r, R, k, d * (a * r**2 - k), -abs(d) * (a * r**2 + k + 1))

def qm_below_soft(c: Real, mu: Real, n: Nat, r: Real, R: Real, k: Nat) -> Real:
    d = c * (2 * mu / sqrt(pi)) * (-mu**2)**k * boys(k, mu**2 * r**2)
    return qm_cell(n, r, R, k, d, min(0, d))

def qm_below_power(c: Real, p: Nat, n: Nat, r: Real, R: Real, k: Nat) -> Real:
    d = c * prod(-(p / 2) - i for i in range(k)) / r**(p + 2 * k)
    return qm_cell(n, r, R, k, d, min(0, d))

def qm_below_poles(y: Real, z: Real, n: Nat, r: Real, R: Real, k: Nat) -> Real:
    return (qm_below_power(y, 2, n, r, R, k) + qm_below_power(z, 1, n, r, R, k) if 0 < r
        else 0 if k != 0 else y / R**2 + z / R if 0 < R and 0 <= 2 * y + z * R else -z**2 / (4 * y))

def mgo(n: Nat, k: Nat, u: Real, s: Real, a: Real, b: Real) -> Real:
    return a if n == 0 else mgo(n - 1, k + 1, u, s, u * a + k * s * b, a)
def mom(n: Nat, u: Real, p: Real) -> Real:
    return 1 if n == 0 else u if n == 1 else mgo(n - 1, 1, u, 1 / (2 * p), u, 1)
def zint(b: Real, p: Real, P: Real, i: Nat, q: Real, Q: Real, j: Nat) -> Real:
    c = q * b / (q + b)
    l = b / (q + b)
    v = l * (P - Q)
    u = c * (Q - P) / (p + c)
    return sum(choose(j, t) * l ** t * mom(j - t, v, q + b) * mom(i + t, u, p + c) for t in range(j + 1))
def zpre(b: Real, p: Real, P: Real, q: Real, Q: Real) -> Real:
    c = q * b / (q + b)
    return sqrt(pi / (q + b)) * (exp(-(p * c / (p + c)) * (P - Q) ** 2) * sqrt(pi / (p + c)))
def tm(k: Nat, p: Real) -> Real:
    return pi * factorial(k) / p ** (k + 1)
def tint(b: Real, M: Nat, p: Real, k: Nat, q: Real, l: Nat) -> Real:
    return sum(choose(l, t) * choose(M + l, t) * (b / (q + b)) ** (M + 2 * (l - t)) * tm(t, q + b) * tm(M + k + (l - t), p + q * b / (q + b)) for t in range(l + 1))
def gint(p: Real, P: Real, k: Nat, n: Nat, c: Real, C: Real) -> Real:
    return tm(k, p + c) * (exp(-(p * c / (p + c)) * (P - C) ** 2) * sqrt(pi / (p + c)) * mom(n, c * (C - P) / (p + c), p + c))

def ng(r: Nat, s: Nat) -> Nat: ...
def gc(r: Nat, s: Nat, i: Nat) -> Real: ...
def ga0(r: Nat, s: Nat, i: Nat) -> Real: ...
def ga(r: Nat, s: Nat, i: Nat) -> Real:
    return abs(ga0(r, s, i))
def gP(r: Nat, s: Nat, c: Real, n: Nat, a: Real, b: Real, k: Nat) -> Real:
    return sum((c * gc(r, s, i) if k == 0 else 0) if ga(r, s, i) == 0 else qm_below_gaussian(c * gc(r, s, i), ga(r, s, i), n, a, b, k) for i in range(ng(r, s)))
def glow(r: Nat, s: Nat, c: Real, n: Nat, y: Real, z: Real, a: Real, b: Real) -> Real:
    def P(k: Nat) -> Real:
        return qm_below_poles(y, z, n, a, b, k) + gP(r, s, c, n, a, b, k)
    return P(0) + sum(min(0, P(k + 1)) for k in range(n))
def glo(r: Nat, s: Nat, n: Nat, a: Real, b: Real) -> Real:
    return gP(r, s, 1, n, a, b, 0) + sum(min(0, gP(r, s, 1, n, a, b, k + 1)) for k in range(n))
def nrm() -> Nat: ...
def rmesh(i: Nat) -> Real: ...
def ya(r: Nat, c: Nat, l: Nat, i: Nat) -> Real: ...
def yb(r: Nat, c: Nat, l: Nat, i: Nat) -> Real: ...
def nnode(r: Nat, c: Nat, l: Nat) -> Nat: ...
def node(r: Nat, c: Nat, l: Nat, k: Nat) -> Nat: ...
def ynode(r: Nat, c: Nat, l: Nat, i: Nat) -> Nat: ...
def nL() -> Nat: ...
@table(2, 2, nrm())
def vlow(r: Nat, c: Nat, i: Nat) -> Real:
    return glo(r, c + 1, 3, rmesh(i), rmesh(i + 1))
def ric(l: Nat, v: Real, a: Real, b: Real, y: Real, z: Real) -> Real:
    s = (z - y) / (b - a)
    return l * (l + 1) + 2 * min(a ** 2 * v, b ** 2 * v) - max(y + y ** 2 + a * s, z + z ** 2 + b * s)
assert rmesh(0) == 0 and all(rmesh(i) < rmesh(i + 1) for i in range(nrm()))
assert all(0 <= glo(r, c + 1, 0, rmesh(nrm()), 0) and nnode(r, c, nL()) == 0 and all(0 <= ya(r, c, l, nrm()) and all(
    0 <= ric(l, vlow(r, c, i), rmesh(i), rmesh(i + 1), ya(r, c, l, i), yb(r, c, l, i)) and (ya(r, c, l, i + 1) <= yb(r, c, l, i) or (ynode(r, c, l, i) < nnode(r, c, l) and node(r, c, l, ynode(r, c, l, i)) == i + 1))
    for i in range(nrm())) for l in range(nL() + 1)) for r in range(2) for c in range(2))

def nsh() -> Nat: ...
def po(x0: Nat, x1: Nat, x2: Nat) -> Nat: ...
def pn(x0: Nat, x1: Nat, x2: Nat) -> Nat: ...
def pe(x0: Nat) -> Nat: ...
def pk(x0: Nat) -> Nat: ...
def pj(x0: Nat) -> Nat: ...
def nor(x0: Nat, x1: Nat) -> Nat: ...
def nvm() -> Nat: ...
def vmi(x0: Nat) -> Nat: ...
def vma(x0: Nat, x1: Nat) -> Nat: ...
def shl(x0: Nat) -> Nat: ...
def sa0(x0: Nat) -> Real: ...
def sz(x0: Nat) -> Real: ...
def oc(x0: Nat, x1: Nat, x2: Nat, x3: Nat) -> Real: ...
@table(nsh())
def sa(e: Nat) -> Real: return max(sa0(e), 0.0009765625)
@table(nsh(), nsh())
def pp(e: Nat, f: Nat) -> Real: return sa(e) + sa(f)
@table(nsh(), nsh())
def PP(e: Nat, f: Nat) -> Real: return sz(e) + sa(f) * (sz(f) - sz(e)) / pp(e, f)
@table(nsh(), nsh())
def kk(e: Nat, f: Nat) -> Real: return exp(-(sa(e) * sa(f) / pp(e, f)) * (sz(e) - sz(f)) ** 2)
def ex(e: Nat, i: Nat, f: Nat, j: Nat, t: Nat) -> Real:
    return kk(e, f) * sum(choose(i, a) * choose(j, b) * (PP(e, f) - sz(e)) ** (i - a) * (PP(e, f) - sz(f)) ** (j - b) if a + b == t else 0 for a in range(i + 1) for b in range(j + 1))
@table(4, 4)
def zc(r: Nat, s: Nat) -> Real: return (-1.112 if s == 1 else 1.588) if r % 2 == 0 else (1.386 if s == 1 else -1.98)
def mfr(r: Nat, s: Nat, u: Nat, i: Nat, j: Nat) -> Real: return 0 if ga(r, u, j) == 0 else ga(r, u, j) / (ga(r, s, i) + ga(r, u, j))
@table(4, 4, 4, 64, 64)
def mC(r: Nat, s: Nat, u: Nat, i: Nat, j: Nat) -> Real: return zc(r, s) + mfr(r, s, u, i, j) * (zc(r, u) - zc(r, s))
@table(4, 4, 4, 64, 64)
def mW(r: Nat, s: Nat, u: Nat, i: Nat, j: Nat) -> Real: return gc(r, s, i) * gc(r, u, j) * exp(-ga(r, s, i) * mfr(r, s, u, i, j) * (zc(r, s) - zc(r, u)) ** 2)
def VM_(r: Nat, s: Nat, u: Nat, e: Nat, f: Nat, k: Nat, t: Nat) -> Real:
    return sum(mW(r, s, u, i, j) * gint(pp(e, f), PP(e, f), k, t, ga(r, s, i) + ga(r, u, j), mC(r, s, u, i, j)) for i in range(ng(r, s)) for j in range(ng(r, u)))
def gfast(p: Real, P: Real, k: Nat, n: Nat, c: Real, C: Real) -> Real:
    y = 1 / (p + c)
    d = C - P
    v = c * d * y
    return (y if k == 0 else y ** (k + 1)) * exp(-(p * v * d)) * sqrt(y) * (1 if n == 0 else v if n == 1 else mom(n, v, p + c))
def vterm(r: Nat, s: Nat, u: Nat, e: Nat, f: Nat, k: Nat, t: Nat, i: Nat, j: Nat) -> Real: return mW(r, s, u, i, j) * gfast(pp(e, f), PP(e, f), k, t, ga(r, s, i) + ga(r, u, j), mC(r, s, u, i, j))
def VF(r: Nat, s: Nat, u: Nat, e: Nat, f: Nat, k: Nat, t: Nat) -> Real:
    return pi * sqrt(pi) * factorial(k) * (sum(vterm(r, s, u, e, f, k, t, i, i) + 2 * sum(vterm(r, s, u, e, f, k, t, i, j) for j in range(i)) for i in range(ng(r, s))) if s == u else sum(vterm(r, s, u, e, f, k, t, i, j) for i in range(ng(r, s)) for j in range(ng(r, u))))
@table(nvm())
def VMt(x: Nat) -> Real: return VF(vma(x, 0), vma(x, 1), vma(x, 2), vma(x, 3), vma(x, 4), vma(x, 5), vma(x, 6))
def VM(r: Nat, s: Nat, u: Nat, e: Nat, f: Nat, k: Nat, t: Nat) -> Real:
    x = vmi(vmi(((r * 3 + s) * 4 + u) * 160 * 160 + shl(e) * 160 + shl(f)) + k) + t
    return VMt(x) if vma(x, 0) == r and vma(x, 1) == s and vma(x, 2) == u and vma(x, 3) == e and vma(x, 4) == f and vma(x, 5) == k and vma(x, 6) == t else VM_(r, s, u, e, f, k, t)
def el(r: Nat, m: Nat, s: Nat, e: Nat, k: Nat, i: Nat, u: Nat, f: Nat, l: Nat, j: Nat) -> Real:
    return sum(ex(e, i, f, j, t) * VM(r, min(s, u), max(s, u), min(e, f), max(e, f), m + (k + l), t) for t in range(i + j + 1))
def nt(c: Nat) -> Nat: return 1 if c < 2 else 5 + 1
def ts(c: Nat, w: Nat) -> Nat: return c - 1 if w == 5 else 3
def tk(x: Nat, w: Nat) -> Nat: return pk(x) + 1 if w == 1 else pk(x) - 1 if w == 3 else pk(x)
def tj(x: Nat, w: Nat) -> Nat: return pj(x) + 2 if w == 2 else pj(x) - 2 if w == 4 else pj(x)
def tc(c: Nat, m: Nat, x: Nat, w: Nat) -> Real:
    return 1 if c < 2 or w == 5 else sa(pe(x)) * (2 * (m + 2 * pk(x) + pj(x)) + 3) if w == 0 else -2 * sa(pe(x)) ** 2 if w < 3 else -2 * pk(x) * (m + pk(x)) if w == 3 else -pj(x) * (real(pj(x)) - 1) / 2
def GR(r: Nat, m: Nat, c: Nat, x: Nat, d: Nat, y: Nat) -> Real:
    return sum(0 if tc(c, m, x, w) == 0 else tc(c, m, x, w) * sum(0 if tc(d, m, y, v) == 0 else tc(d, m, y, v) * el(r, m, ts(c, w), pe(x), tk(x, w), tj(x, w), ts(d, v), pe(y), tk(y, v), tj(y, v)) for v in range(nt(d))) for w in range(nt(c)))
assert all(ng(r, 3) == 1 and gc(r, 3, 0) == 1 and ga(r, 3, 0) == 0 for r in range(4))
def SP_(r: Nat, m: Nat, u: Nat, v: Nat) -> Real: return GR(r, m, 0, po(r, m, 0) + u, 0, po(r, m, 0) + v)
@table(pn(0, 0,0), pn(0, 0,0))
def SP_0_0(x0: Nat, x1: Nat) -> Real:
    return SP_(0, 0, x0, x1)
# Left out here: 57 repetitive lines, which define SP_0_1, SP_0_2, SP_0_3, SP_0_4, SP_1_0, SP_1_1, SP_1_2, SP_1_3, SP_1_4, SP_2_0, SP_2_1, SP_2_2 and more.

def SP(r: Nat, m: Nat, x0: Nat, x1: Nat) -> Real:
    return (SP_0_0(x0, x1) if m == 0 else SP_0_1(x0, x1) if m == 1 else SP_0_2(x0, x1) if m == 2 else SP_0_3(x0, x1) if m == 3 else SP_0_4(x0, x1) if m == 4 else SP_(r, m, x0, x1)) if r == 0 else (SP_1_0(x0, x1) if m == 0 else SP_1_1(x0, x1) if m == 1 else SP_1_2(x0, x1) if m == 2 else SP_1_3(x0, x1) if m == 3 else SP_1_4(x0, x1) if m == 4 else SP_(r, m, x0, x1)) if r == 1 else (SP_2_0(x0, x1) if m == 0 else SP_2_1(x0, x1) if m == 1 else SP_2_2(x0, x1) if m == 2 else SP_2_3(x0, x1) if m == 3 else SP_2_4(x0, x1) if m == 4 else SP_(r, m, x0, x1)) if r == 2 else (SP_3_0(x0, x1) if m == 0 else SP_3_1(x0, x1) if m == 1 else SP_3_2(x0, x1) if m == 2 else SP_3_3(x0, x1) if m == 3 else SP_3_4(x0, x1) if m == 4 else SP_(r, m, x0, x1)) if r == 3 else SP_(r, m, x0, x1)
@table(4, 5, 50, 50)
def OO(r: Nat, m: Nat, i: Nat, j: Nat) -> Real: return 0 if nor(r, m) <= j or j < i else sum(oc(r, m, j, p) * sum(SP(r, m, p, q) * oc(r, m, i, q) for q in range(pn(r, m, 0))) for p in range(pn(r, m, 0)))
@table(4, 5, 50, 50)
def OW(r: Nat, m: Nat, i: Nat, j: Nat) -> Real: return OO(r, m, i, j) - sum(OW(r, m, k, j) * OW(r, m, k, i) / OW(r, m, k, k) for k in range(i))
@table(4, 5, 50, 120)
def OU(r: Nat, m: Nat, i: Nat, p: Nat) -> Real: return (oc(r, m, i, p) - sum(OW(r, m, k, i) / sqrt(OW(r, m, k, k)) * OU(r, m, k, p) for k in range(i))) / sqrt(OW(r, m, i, i))
assert all(0 < OW(r, m, i, i) for r in range(4) for m in range(5) for i in range(nor(r, m)))
def no(x0: Nat) -> Nat: ...
def om(x0: Nat, x1: Nat) -> Nat: ...
def oi(x0: Nat, x1: Nat) -> Nat: ...
def ob(x0: Nat, x1: Nat) -> Nat: ...
def oid(x0: Nat, x1: Nat, x2: Nat) -> Nat: ...
def ab(m: Nat) -> Nat: return (m - 9) + (9 - m)
assert all(ab(om(r, p)) < 5 and oi(r, p) < nor(r, ab(om(r, p))) and oid(r, om(r, p), oi(r, p)) == p and ob(r, p) < no(r) and ob(r, ob(r, p)) == p and om(r, ob(r, p)) + om(r, p) == 18 and oi(r, ob(r, p)) == oi(r, p) for r in range(4) for p in range(no(r)))

def ne(x0: Nat, x1: Nat) -> Nat: ...
def ek(x0: Nat, x1: Nat, x2: Nat) -> Nat: ...
def nbm(x0: Nat, x1: Nat) -> Nat: ...
def ec(x0: Nat, x1: Nat, x2: Nat, x3: Nat) -> Real: ...
def uc(x0: Nat, x1: Nat, x2: Nat, x3: Nat) -> Real: ...
def NC(x0: Nat, x1: Nat, x2: Nat, x3: Nat) -> Real: ...
def hY(x0: Nat, x1: Nat, x2: Nat, x3: Nat) -> Real: ...
def tw(x0: Nat, x1: Nat) -> Real: ...
def dl(x0: Nat) -> Real: ...
def vf(r: Nat, m: Nat, y: Nat, a: Nat) -> Nat: return (0 if a < nor(r, m) else ek(r, m, a) % 2 + 2) if y == 0 else 1 if y < 3 else y - 1
def vc(r: Nat, m: Nat, y: Nat, a: Nat, u: Nat) -> Real: return OU(r, m, a, u) if y == 0 and a < nor(r, m) else ec(r, m, a, u) if y < 2 else uc(r, m, a, u)
def GG_(r: Nat, m: Nat, c: Nat, u: Nat, d: Nat, v: Nat) -> Real: return GR(r, m, c, po(r, m, min(c, 1)) + u, d, po(r, m, min(d, 1)) + v) if u <= v and u < pn(r, m, min(c, 1)) and v < pn(r, m, min(d, 1)) else 0
@table(4, nbm(0, 0), 4, nbm(0, 0))
def GG_0_0(x0: Nat, x1: Nat, x2: Nat, x3: Nat) -> Real:
    return GG_(0, 0, x0, x1, x2, x3)
# Left out here: 57 repetitive lines, which define GG_0_1, GG_0_2, GG_0_3, GG_0_4, GG_0_5, GG_0_6, GG_0_7, GG_0_8, GG_0_9, GG_1_0, GG_1_1, GG_1_2 and more.

def GG(r: Nat, m: Nat, x0: Nat, x1: Nat, x2: Nat, x3: Nat) -> Real:
    return (GG_0_0(x0, x1, x2, x3) if m == 0 else GG_0_1(x0, x1, x2, x3) if m == 1 else GG_0_2(x0, x1, x2, x3) if m == 2 else GG_0_3(x0, x1, x2, x3) if m == 3 else GG_0_4(x0, x1, x2, x3) if m == 4 else GG_0_5(x0, x1, x2, x3) if m == 5 else GG_0_6(x0, x1, x2, x3) if m == 6 else GG_0_7(x0, x1, x2, x3) if m == 7 else GG_0_8(x0, x1, x2, x3) if m == 8 else GG_0_9(x0, x1, x2, x3) if m == 9 else GG_(r, m, x0, x1, x2, x3)) if r == 0 else (GG_1_0(x0, x1, x2, x3) if m == 0 else GG_1_1(x0, x1, x2, x3) if m == 1 else GG_1_2(x0, x1, x2, x3) if m == 2 else GG_1_3(x0, x1, x2, x3) if m == 3 else GG_1_4(x0, x1, x2, x3) if m == 4 else GG_1_5(x0, x1, x2, x3) if m == 5 else GG_1_6(x0, x1, x2, x3) if m == 6 else GG_1_7(x0, x1, x2, x3) if m == 7 else GG_1_8(x0, x1, x2, x3) if m == 8 else GG_1_9(x0, x1, x2, x3) if m == 9 else GG_(r, m, x0, x1, x2, x3)) if r == 1 else GG_(r, m, x0, x1, x2, x3)
def GS(r: Nat, m: Nat, c: Nat, u: Nat, d: Nat, v: Nat) -> Real: return GG(r, m, c, u, d, v) if u <= v else GG(r, m, d, v, c, u)
def GX_(r: Nat, m: Nat, y: Nat, a: Nat, c: Nat, u: Nat) -> Real: return sum(GS(r, m, c, u, vf(r, m, y, a), v) * vc(r, m, y, a, v) for v in range(pn(r, m, min(vf(r, m, y, a), 1))))
@table(5, ne(0, 0), 4, nbm(0, 0))
def GX_0_0(x0: Nat, x1: Nat, x2: Nat, x3: Nat) -> Real:
    return GX_(0, 0, x0, x1, x2, x3)
# Left out here: 57 repetitive lines, which define GX_0_1, GX_0_2, GX_0_3, GX_0_4, GX_0_5, GX_0_6, GX_0_7, GX_0_8, GX_0_9, GX_1_0, GX_1_1, GX_1_2 and more.

def GX(r: Nat, m: Nat, x0: Nat, x1: Nat, x2: Nat, x3: Nat) -> Real:
    return (GX_0_0(x0, x1, x2, x3) if m == 0 else GX_0_1(x0, x1, x2, x3) if m == 1 else GX_0_2(x0, x1, x2, x3) if m == 2 else GX_0_3(x0, x1, x2, x3) if m == 3 else GX_0_4(x0, x1, x2, x3) if m == 4 else GX_0_5(x0, x1, x2, x3) if m == 5 else GX_0_6(x0, x1, x2, x3) if m == 6 else GX_0_7(x0, x1, x2, x3) if m == 7 else GX_0_8(x0, x1, x2, x3) if m == 8 else GX_0_9(x0, x1, x2, x3) if m == 9 else GX_(r, m, x0, x1, x2, x3)) if r == 0 else (GX_1_0(x0, x1, x2, x3) if m == 0 else GX_1_1(x0, x1, x2, x3) if m == 1 else GX_1_2(x0, x1, x2, x3) if m == 2 else GX_1_3(x0, x1, x2, x3) if m == 3 else GX_1_4(x0, x1, x2, x3) if m == 4 else GX_1_5(x0, x1, x2, x3) if m == 5 else GX_1_6(x0, x1, x2, x3) if m == 6 else GX_1_7(x0, x1, x2, x3) if m == 7 else GX_1_8(x0, x1, x2, x3) if m == 8 else GX_1_9(x0, x1, x2, x3) if m == 9 else GX_(r, m, x0, x1, x2, x3)) if r == 1 else GX_(r, m, x0, x1, x2, x3)
def IP_(r: Nat, m: Nat, y: Nat, a: Nat, z: Nat, b: Nat) -> Real: return sum(vc(r, m, y, a, u) * GX(r, m, z, b, vf(r, m, y, a), u) for u in range(pn(r, m, min(vf(r, m, y, a), 1))))
@table(5, ne(0, 0), 5, ne(0, 0))
def IP_0_0(x0: Nat, x1: Nat, x2: Nat, x3: Nat) -> Real:
    return IP_(0, 0, x0, x1, x2, x3)
# Left out here: 57 repetitive lines, which define IP_0_1, IP_0_2, IP_0_3, IP_0_4, IP_0_5, IP_0_6, IP_0_7, IP_0_8, IP_0_9, IP_1_0, IP_1_1, IP_1_2 and more.

def IP(r: Nat, m: Nat, x0: Nat, x1: Nat, x2: Nat, x3: Nat) -> Real:
    return (IP_0_0(x0, x1, x2, x3) if m == 0 else IP_0_1(x0, x1, x2, x3) if m == 1 else IP_0_2(x0, x1, x2, x3) if m == 2 else IP_0_3(x0, x1, x2, x3) if m == 3 else IP_0_4(x0, x1, x2, x3) if m == 4 else IP_0_5(x0, x1, x2, x3) if m == 5 else IP_0_6(x0, x1, x2, x3) if m == 6 else IP_0_7(x0, x1, x2, x3) if m == 7 else IP_0_8(x0, x1, x2, x3) if m == 8 else IP_0_9(x0, x1, x2, x3) if m == 9 else IP_(r, m, x0, x1, x2, x3)) if r == 0 else (IP_1_0(x0, x1, x2, x3) if m == 0 else IP_1_1(x0, x1, x2, x3) if m == 1 else IP_1_2(x0, x1, x2, x3) if m == 2 else IP_1_3(x0, x1, x2, x3) if m == 3 else IP_1_4(x0, x1, x2, x3) if m == 4 else IP_1_5(x0, x1, x2, x3) if m == 5 else IP_1_6(x0, x1, x2, x3) if m == 6 else IP_1_7(x0, x1, x2, x3) if m == 7 else IP_1_8(x0, x1, x2, x3) if m == 8 else IP_1_9(x0, x1, x2, x3) if m == 9 else IP_(r, m, x0, x1, x2, x3)) if r == 1 else IP_(r, m, x0, x1, x2, x3)
def ewt(r: Nat, m: Nat, a: Nat) -> Real: return 0 if a < nor(r, m) else tw(r, ek(r, m, a) % 2)
def Ih(r: Nat, m: Nat, y: Nat, a: Nat, b: Nat) -> Real: return tw(r, 0) * IP(r, m, y, a, 3, b) + tw(r, 1) * IP(r, m, y, a, 4, b)
def Ig_(r: Nat, m: Nat, y: Nat, a: Nat, b: Nat) -> Real: return sum(NC(r, m, b, k) * IP(r, m, y, a, 0, k) for k in range(ne(r, m))) - Ih(r, m, y, a, b)
@table(5, ne(0, 0), ne(0, 0))
def Ig_0_0(x0: Nat, x1: Nat, x2: Nat) -> Real:
    return Ig_(0, 0, x0, x1, x2)
# Left out here: 57 repetitive lines, which define Ig_0_1, Ig_0_2, Ig_0_3, Ig_0_4, Ig_0_5, Ig_0_6, Ig_0_7, Ig_0_8, Ig_0_9, Ig_1_0, Ig_1_1, Ig_1_2 and more.

def Ig(r: Nat, m: Nat, x0: Nat, x1: Nat, x2: Nat) -> Real:
    return (Ig_0_0(x0, x1, x2) if m == 0 else Ig_0_1(x0, x1, x2) if m == 1 else Ig_0_2(x0, x1, x2) if m == 2 else Ig_0_3(x0, x1, x2) if m == 3 else Ig_0_4(x0, x1, x2) if m == 4 else Ig_0_5(x0, x1, x2) if m == 5 else Ig_0_6(x0, x1, x2) if m == 6 else Ig_0_7(x0, x1, x2) if m == 7 else Ig_0_8(x0, x1, x2) if m == 8 else Ig_0_9(x0, x1, x2) if m == 9 else Ig_(r, m, x0, x1, x2)) if r == 0 else (Ig_1_0(x0, x1, x2) if m == 0 else Ig_1_1(x0, x1, x2) if m == 1 else Ig_1_2(x0, x1, x2) if m == 2 else Ig_1_3(x0, x1, x2) if m == 3 else Ig_1_4(x0, x1, x2) if m == 4 else Ig_1_5(x0, x1, x2) if m == 5 else Ig_1_6(x0, x1, x2) if m == 6 else Ig_1_7(x0, x1, x2) if m == 7 else Ig_1_8(x0, x1, x2) if m == 8 else Ig_1_9(x0, x1, x2) if m == 9 else Ig_(r, m, x0, x1, x2)) if r == 1 else Ig_(r, m, x0, x1, x2)
def Igg(r: Nat, m: Nat, a: Nat, b: Nat) -> Real: return sum(NC(r, m, a, k) * Ig(r, m, 0, k, b) for k in range(ne(r, m))) - (tw(r, 0) * Ig(r, m, 3, a, b) + tw(r, 1) * Ig(r, m, 4, a, b))
def DD(r: Nat, m: Nat, i: Nat, a: Nat) -> Real: return (real(1) if i == a else 0) - IP(r, m, 0, i, 2, a)
def hZ(r: Nat, m: Nat, a: Nat, b: Nat) -> Real: return hY(r, m, a, b) if a < nor(r, m) and b < nor(r, m) else 0
def LB(r: Nat, m: Nat, a: Nat, b: Nat) -> Real: return 2 * NC(r, m, a, b) - Ih(r, m, 2, a, b) - sum(ewt(r, m, i) * (DD(r, m, i, a) * DD(r, m, i, b)) for i in range(ne(r, m))) - 1 / dl(r) * Igg(r, m, a, b)
assert all(0 < tw(r, 0) and 0 < tw(r, 1) and 0 < dl(r) and all(sum((2 * l + 1) * nnode(r, c, l) for l in range(nL())) == sum(1 if nor(r, ab(m)) <= a and ek(r, ab(m), a) % 2 == c else 0 for m in range(19) for a in range(ne(r, ab(m)))) for c in range(2)) for r in range(2))
assert all(psd(ne(r, m), lambda a, b: -IP(r, m, 0, a, 1, b) - (real(1) if a == b else 0) if nor(r, m) <= a and nor(r, m) <= b and ek(r, m, a) % 2 == ek(r, m, b) % 2 else (real(1) if a == b else 0)) for r in range(2) for m in range(10))
assert all(psd(ne(r, m), lambda a, b: LB(r, m, a, b) - hZ(r, m, a, b)) for r in range(2) for m in range(10))
assert all(nor(r, ab(m)) <= ne(r, ab(m)) and all(oid(r, m, a) < no(r) and om(r, oid(r, m, a)) == m and oi(r, oid(r, m, a)) == a for a in range(nor(r, ab(m)))) for r in range(2) for m in range(19))
def hP(r: Nat, p: Nat, q: Nat) -> Real: return hY(r, ab(om(r, p)), oi(r, p), oi(r, q)) if om(r, p) == om(r, q) else 0

def qe(x0: Nat) -> Nat: ...
def qf(x0: Nat) -> Nat: ...
def nz(x0: Nat) -> Nat: ...
def zp(x0: Nat, x1: Nat) -> Nat: ...
def zt(x0: Nat, x1: Nat) -> Nat: ...
def ntt(x0: Nat, x1: Nat) -> Nat: ...
def tp(x0: Nat, x1: Nat, x2: Nat) -> Nat: ...
def tq(x0: Nat, x1: Nat, x2: Nat) -> Nat: ...
def na(x0: Nat, x1: Nat) -> Nat: ...
def az(x0: Nat, x1: Nat, x2: Nat) -> Nat: ...
def at_(x0: Nat, x1: Nat, x2: Nat) -> Nat: ...
def nh(x0: Nat, x1: Nat) -> Nat: ...
def hx(x0: Nat, x1: Nat, x2: Nat) -> Nat: ...
def hm(x0: Nat, x1: Nat, x2: Nat) -> Nat: ...
def hq(x0: Nat, x1: Nat, x2: Nat) -> Nat: ...
def hy(x0: Nat, x1: Nat, x2: Nat) -> Nat: ...
def hk(x0: Nat, x1: Nat, x2: Nat) -> Nat: ...
def yl(x0: Nat) -> Nat: ...
def ylm(x0: Nat, x1: Nat) -> Nat: ...
def ys(x0: Nat, x1: Nat) -> Nat: ...
def yo(x0: Nat, x1: Nat) -> Nat: ...
def nc(x0: Nat, x1: Nat) -> Nat: ...
def cm(x0: Nat, x1: Nat, x2: Nat) -> Nat: ...
def ci(x0: Nat, x1: Nat, x2: Nat) -> Nat: ...
def cn(x0: Nat, x1: Nat, x2: Nat) -> Nat: ...
def cj(x0: Nat, x1: Nat, x2: Nat) -> Nat: ...
def ck(x0: Nat, x1: Nat, x2: Nat) -> Nat: ...
def ch(x0: Nat, x1: Nat, x2: Nat) -> Nat: ...
def col(x0: Nat, x1: Nat, x2: Nat) -> Nat: ...
def ZZ_(r: Nat, m: Nat, a: Nat, b: Nat, t: Nat) -> Real: return 0 if zp(r, a) < zp(r, b) else zint(ga(r, 0, t), pp(qe(zp(r, a)), qf(zp(r, a))), PP(qe(zp(r, a)), qf(zp(r, a))), zt(r, a), pp(qe(zp(r, b)), qf(zp(r, b))), PP(qe(zp(r, b)), qf(zp(r, b))), zt(r, b))
@table(nz(0), nz(0), ng(0,0))
def ZZ_0_0(x0: Nat, x1: Nat, x2: Nat) -> Real:
    return ZZ_(0, 0, x0, x1, x2)
@table(nz(1), nz(1), ng(1,0))
def ZZ_1_0(x0: Nat, x1: Nat, x2: Nat) -> Real:
    return ZZ_(1, 0, x0, x1, x2)
@table(nz(2), nz(2), ng(2,0))
def ZZ_2_0(x0: Nat, x1: Nat, x2: Nat) -> Real:
    return ZZ_(2, 0, x0, x1, x2)
@table(nz(3), nz(3), ng(3,0))
def ZZ_3_0(x0: Nat, x1: Nat, x2: Nat) -> Real:
    return ZZ_(3, 0, x0, x1, x2)
def ZZ(r: Nat, m: Nat, x0: Nat, x1: Nat, x2: Nat) -> Real:
    return (ZZ_0_0(x0, x1, x2) if m == 0 else ZZ_(r, m, x0, x1, x2)) if r == 0 else (ZZ_1_0(x0, x1, x2) if m == 0 else ZZ_(r, m, x0, x1, x2)) if r == 1 else (ZZ_2_0(x0, x1, x2) if m == 0 else ZZ_(r, m, x0, x1, x2)) if r == 2 else (ZZ_3_0(x0, x1, x2) if m == 0 else ZZ_(r, m, x0, x1, x2)) if r == 3 else ZZ_(r, m, x0, x1, x2)
def TT_(r: Nat, m: Nat, a: Nat, b: Nat, t: Nat) -> Real:
    x = tp(r, m, a)
    y = tp(r, m, b)
    return 0 if x < y else gc(r, 0, t) * (zpre(ga(r, 0, t), pp(qe(x), qf(x)), PP(qe(x), qf(x)), pp(qe(y), qf(y)), PP(qe(y), qf(y))) * tint(ga(r, 0, t), m, pp(qe(x), qf(x)), tq(r, m, a), pp(qe(y), qf(y)), tq(r, m, b)))
@table(ntt(0, 0), ntt(0, 0), ng(0,0))
def TT_0_0(x0: Nat, x1: Nat, x2: Nat) -> Real:
    return TT_(0, 0, x0, x1, x2)
# Left out here: 105 repetitive lines, which define TT_0_1, TT_0_2, TT_0_3, TT_0_4, TT_0_5, TT_0_6, TT_0_7, TT_0_8, TT_1_0, TT_1_1, TT_1_2, TT_1_3 and more.

def TT(r: Nat, m: Nat, x0: Nat, x1: Nat, x2: Nat) -> Real:
    return (TT_0_0(x0, x1, x2) if m == 0 else TT_0_1(x0, x1, x2) if m == 1 else TT_0_2(x0, x1, x2) if m == 2 else TT_0_3(x0, x1, x2) if m == 3 else TT_0_4(x0, x1, x2) if m == 4 else TT_0_5(x0, x1, x2) if m == 5 else TT_0_6(x0, x1, x2) if m == 6 else TT_0_7(x0, x1, x2) if m == 7 else TT_0_8(x0, x1, x2) if m == 8 else TT_(r, m, x0, x1, x2)) if r == 0 else (TT_1_0(x0, x1, x2) if m == 0 else TT_1_1(x0, x1, x2) if m == 1 else TT_1_2(x0, x1, x2) if m == 2 else TT_1_3(x0, x1, x2) if m == 3 else TT_1_4(x0, x1, x2) if m == 4 else TT_1_5(x0, x1, x2) if m == 5 else TT_1_6(x0, x1, x2) if m == 6 else TT_1_7(x0, x1, x2) if m == 7 else TT_1_8(x0, x1, x2) if m == 8 else TT_(r, m, x0, x1, x2)) if r == 1 else (TT_2_0(x0, x1, x2) if m == 0 else TT_2_1(x0, x1, x2) if m == 1 else TT_2_2(x0, x1, x2) if m == 2 else TT_2_3(x0, x1, x2) if m == 3 else TT_2_4(x0, x1, x2) if m == 4 else TT_2_5(x0, x1, x2) if m == 5 else TT_2_6(x0, x1, x2) if m == 6 else TT_2_7(x0, x1, x2) if m == 7 else TT_2_8(x0, x1, x2) if m == 8 else TT_(r, m, x0, x1, x2)) if r == 2 else (TT_3_0(x0, x1, x2) if m == 0 else TT_3_1(x0, x1, x2) if m == 1 else TT_3_2(x0, x1, x2) if m == 2 else TT_3_3(x0, x1, x2) if m == 3 else TT_3_4(x0, x1, x2) if m == 4 else TT_3_5(x0, x1, x2) if m == 5 else TT_3_6(x0, x1, x2) if m == 6 else TT_3_7(x0, x1, x2) if m == 7 else TT_3_8(x0, x1, x2) if m == 8 else TT_(r, m, x0, x1, x2)) if r == 3 else TT_(r, m, x0, x1, x2)
def KB(r: Nat, m: Nat, a: Nat, b: Nat) -> Real: return sum(TT(r, m, at_(r, m, a), at_(r, m, b), t) * ZZ(r, 0, az(r, m, a), az(r, m, b), t) for t in range(ng(r, 0)))
def KA_(r: Nat, m: Nat, a: Nat, b: Nat) -> Real: return KB(r, m, b, a) if zp(r, az(r, m, a)) < zp(r, az(r, m, b)) else KB(r, m, a, b)
@table(na(0, 0), na(0, 0))
def KA_0_0(x0: Nat, x1: Nat) -> Real:
    return KA_(0, 0, x0, x1)
# Left out here: 105 repetitive lines, which define KA_0_1, KA_0_2, KA_0_3, KA_0_4, KA_0_5, KA_0_6, KA_0_7, KA_0_8, KA_1_0, KA_1_1, KA_1_2, KA_1_3 and more.

def KA(r: Nat, m: Nat, x0: Nat, x1: Nat) -> Real:
    return (KA_0_0(x0, x1) if m == 0 else KA_0_1(x0, x1) if m == 1 else KA_0_2(x0, x1) if m == 2 else KA_0_3(x0, x1) if m == 3 else KA_0_4(x0, x1) if m == 4 else KA_0_5(x0, x1) if m == 5 else KA_0_6(x0, x1) if m == 6 else KA_0_7(x0, x1) if m == 7 else KA_0_8(x0, x1) if m == 8 else KA_(r, m, x0, x1)) if r == 0 else (KA_1_0(x0, x1) if m == 0 else KA_1_1(x0, x1) if m == 1 else KA_1_2(x0, x1) if m == 2 else KA_1_3(x0, x1) if m == 3 else KA_1_4(x0, x1) if m == 4 else KA_1_5(x0, x1) if m == 5 else KA_1_6(x0, x1) if m == 6 else KA_1_7(x0, x1) if m == 7 else KA_1_8(x0, x1) if m == 8 else KA_(r, m, x0, x1)) if r == 1 else (KA_2_0(x0, x1) if m == 0 else KA_2_1(x0, x1) if m == 1 else KA_2_2(x0, x1) if m == 2 else KA_2_3(x0, x1) if m == 3 else KA_2_4(x0, x1) if m == 4 else KA_2_5(x0, x1) if m == 5 else KA_2_6(x0, x1) if m == 6 else KA_2_7(x0, x1) if m == 7 else KA_2_8(x0, x1) if m == 8 else KA_(r, m, x0, x1)) if r == 2 else (KA_3_0(x0, x1) if m == 0 else KA_3_1(x0, x1) if m == 1 else KA_3_2(x0, x1) if m == 2 else KA_3_3(x0, x1) if m == 3 else KA_3_4(x0, x1) if m == 4 else KA_3_5(x0, x1) if m == 5 else KA_3_6(x0, x1) if m == 6 else KA_3_7(x0, x1) if m == 7 else KA_3_8(x0, x1) if m == 8 else KA_(r, m, x0, x1)) if r == 3 else KA_(r, m, x0, x1)
def EE_(r: Nat, m: Nat, h: Nat, n: Nat) -> Real:
    x = hx(r, m, h)
    k = hm(r, m, h)
    o = po(r, k, 0)
    y = hy(r, m, h)
    return sum(OU(r, k, hq(r, m, h), v) * ex(pe(x), pj(x), pe(o + v), pj(o + v), t) if yo(y, v) + t == n else 0 for v in range(pn(r, k, 0)) for t in range(pj(x) + pj(o + v) + 1))
@table(nh(0, 0), ylm(0, 0))
def EE_0_0(x0: Nat, x1: Nat) -> Real:
    return EE_(0, 0, x0, x1)
# Left out here: 105 repetitive lines, which define EE_0_1, EE_0_2, EE_0_3, EE_0_4, EE_0_5, EE_0_6, EE_0_7, EE_0_8, EE_1_0, EE_1_1, EE_1_2, EE_1_3 and more.

def EE(r: Nat, m: Nat, x0: Nat, x1: Nat) -> Real:
    return (EE_0_0(x0, x1) if m == 0 else EE_0_1(x0, x1) if m == 1 else EE_0_2(x0, x1) if m == 2 else EE_0_3(x0, x1) if m == 3 else EE_0_4(x0, x1) if m == 4 else EE_0_5(x0, x1) if m == 5 else EE_0_6(x0, x1) if m == 6 else EE_0_7(x0, x1) if m == 7 else EE_0_8(x0, x1) if m == 8 else EE_(r, m, x0, x1)) if r == 0 else (EE_1_0(x0, x1) if m == 0 else EE_1_1(x0, x1) if m == 1 else EE_1_2(x0, x1) if m == 2 else EE_1_3(x0, x1) if m == 3 else EE_1_4(x0, x1) if m == 4 else EE_1_5(x0, x1) if m == 5 else EE_1_6(x0, x1) if m == 6 else EE_1_7(x0, x1) if m == 7 else EE_1_8(x0, x1) if m == 8 else EE_(r, m, x0, x1)) if r == 1 else (EE_2_0(x0, x1) if m == 0 else EE_2_1(x0, x1) if m == 1 else EE_2_2(x0, x1) if m == 2 else EE_2_3(x0, x1) if m == 3 else EE_2_4(x0, x1) if m == 4 else EE_2_5(x0, x1) if m == 5 else EE_2_6(x0, x1) if m == 6 else EE_2_7(x0, x1) if m == 7 else EE_2_8(x0, x1) if m == 8 else EE_(r, m, x0, x1)) if r == 2 else (EE_3_0(x0, x1) if m == 0 else EE_3_1(x0, x1) if m == 1 else EE_3_2(x0, x1) if m == 2 else EE_3_3(x0, x1) if m == 3 else EE_3_4(x0, x1) if m == 4 else EE_3_5(x0, x1) if m == 5 else EE_3_6(x0, x1) if m == 6 else EE_3_7(x0, x1) if m == 7 else EE_3_8(x0, x1) if m == 8 else EE_(r, m, x0, x1)) if r == 3 else EE_(r, m, x0, x1)
def HA_(r: Nat, m: Nat, a: Nat, h: Nat) -> Real:
    y = hy(r, m, h)
    return sum(EE(r, m, h, n) * KA(r, m, a, ys(y, n)) for n in range(yl(y)))
@table(na(0, 0), nh(0, 0))
def HA_0_0(x0: Nat, x1: Nat) -> Real:
    y = hy(0, 0, x1)
    return sum(EE_0_0(x1, n) * KA_0_0(x0, ys(y, n)) for n in range(yl(y)))
# Left out here: 140 repetitive lines, which define HA_0_1, HA_0_2, HA_0_3, HA_0_4, HA_0_5, HA_0_6, HA_0_7, HA_0_8, HA_1_0, HA_1_1, HA_1_2, HA_1_3 and more.

def HA(r: Nat, m: Nat, x0: Nat, x1: Nat) -> Real:
    return (HA_0_0(x0, x1) if m == 0 else HA_0_1(x0, x1) if m == 1 else HA_0_2(x0, x1) if m == 2 else HA_0_3(x0, x1) if m == 3 else HA_0_4(x0, x1) if m == 4 else HA_0_5(x0, x1) if m == 5 else HA_0_6(x0, x1) if m == 6 else HA_0_7(x0, x1) if m == 7 else HA_0_8(x0, x1) if m == 8 else HA_(r, m, x0, x1)) if r == 0 else (HA_1_0(x0, x1) if m == 0 else HA_1_1(x0, x1) if m == 1 else HA_1_2(x0, x1) if m == 2 else HA_1_3(x0, x1) if m == 3 else HA_1_4(x0, x1) if m == 4 else HA_1_5(x0, x1) if m == 5 else HA_1_6(x0, x1) if m == 6 else HA_1_7(x0, x1) if m == 7 else HA_1_8(x0, x1) if m == 8 else HA_(r, m, x0, x1)) if r == 1 else (HA_2_0(x0, x1) if m == 0 else HA_2_1(x0, x1) if m == 1 else HA_2_2(x0, x1) if m == 2 else HA_2_3(x0, x1) if m == 3 else HA_2_4(x0, x1) if m == 4 else HA_2_5(x0, x1) if m == 5 else HA_2_6(x0, x1) if m == 6 else HA_2_7(x0, x1) if m == 7 else HA_2_8(x0, x1) if m == 8 else HA_(r, m, x0, x1)) if r == 2 else (HA_3_0(x0, x1) if m == 0 else HA_3_1(x0, x1) if m == 1 else HA_3_2(x0, x1) if m == 2 else HA_3_3(x0, x1) if m == 3 else HA_3_4(x0, x1) if m == 4 else HA_3_5(x0, x1) if m == 5 else HA_3_6(x0, x1) if m == 6 else HA_3_7(x0, x1) if m == 7 else HA_3_8(x0, x1) if m == 8 else HA_(r, m, x0, x1)) if r == 3 else HA_(r, m, x0, x1)
def KD_(r: Nat, m: Nat, c: Nat, a: Nat) -> Real: return sum(OU(r, cm(r, m, c), ci(r, m, c), u) * HA(r, m, a, ch(r, m, c) + u) for u in range(pn(r, cm(r, m, c), 0)))
@table(nc(0, 0), na(0, 0))
def KD_0_0(x0: Nat, x1: Nat) -> Real:
    return sum(OU(0, cm(0, 0, x0), ci(0, 0, x0), u) * HA_0_0(x1, ch(0, 0, x0) + u) for u in range(pn(0, cm(0, 0, x0), 0)))
# Left out here: 105 repetitive lines, which define KD_0_1, KD_0_2, KD_0_3, KD_0_4, KD_0_5, KD_0_6, KD_0_7, KD_0_8, KD_1_0, KD_1_1, KD_1_2, KD_1_3 and more.

def KD(r: Nat, m: Nat, x0: Nat, x1: Nat) -> Real:
    return (KD_0_0(x0, x1) if m == 0 else KD_0_1(x0, x1) if m == 1 else KD_0_2(x0, x1) if m == 2 else KD_0_3(x0, x1) if m == 3 else KD_0_4(x0, x1) if m == 4 else KD_0_5(x0, x1) if m == 5 else KD_0_6(x0, x1) if m == 6 else KD_0_7(x0, x1) if m == 7 else KD_0_8(x0, x1) if m == 8 else KD_(r, m, x0, x1)) if r == 0 else (KD_1_0(x0, x1) if m == 0 else KD_1_1(x0, x1) if m == 1 else KD_1_2(x0, x1) if m == 2 else KD_1_3(x0, x1) if m == 3 else KD_1_4(x0, x1) if m == 4 else KD_1_5(x0, x1) if m == 5 else KD_1_6(x0, x1) if m == 6 else KD_1_7(x0, x1) if m == 7 else KD_1_8(x0, x1) if m == 8 else KD_(r, m, x0, x1)) if r == 1 else (KD_2_0(x0, x1) if m == 0 else KD_2_1(x0, x1) if m == 1 else KD_2_2(x0, x1) if m == 2 else KD_2_3(x0, x1) if m == 3 else KD_2_4(x0, x1) if m == 4 else KD_2_5(x0, x1) if m == 5 else KD_2_6(x0, x1) if m == 6 else KD_2_7(x0, x1) if m == 7 else KD_2_8(x0, x1) if m == 8 else KD_(r, m, x0, x1)) if r == 2 else (KD_3_0(x0, x1) if m == 0 else KD_3_1(x0, x1) if m == 1 else KD_3_2(x0, x1) if m == 2 else KD_3_3(x0, x1) if m == 3 else KD_3_4(x0, x1) if m == 4 else KD_3_5(x0, x1) if m == 5 else KD_3_6(x0, x1) if m == 6 else KD_3_7(x0, x1) if m == 7 else KD_3_8(x0, x1) if m == 8 else KD_(r, m, x0, x1)) if r == 3 else KD_(r, m, x0, x1)
def HB_(r: Nat, m: Nat, c: Nat, h: Nat) -> Real:
    y = hy(r, m, h)
    return 0 if h < ch(r, m, c) else sum(EE(r, m, h, n) * KD(r, m, c, ys(y, n)) for n in range(yl(y)))
@table(nc(0, 0), nh(0, 0))
def HB_0_0(x0: Nat, x1: Nat) -> Real:
    y = hy(0, 0, x1)
    return 0 if x1 < ch(0, 0, x0) else sum(EE_0_0(x1, n) * KD_0_0(x0, ys(y, n)) for n in range(yl(y)))
# Left out here: 140 repetitive lines, which define HB_0_1, HB_0_2, HB_0_3, HB_0_4, HB_0_5, HB_0_6, HB_0_7, HB_0_8, HB_1_0, HB_1_1, HB_1_2, HB_1_3 and more.

def HB(r: Nat, m: Nat, x0: Nat, x1: Nat) -> Real:
    return (HB_0_0(x0, x1) if m == 0 else HB_0_1(x0, x1) if m == 1 else HB_0_2(x0, x1) if m == 2 else HB_0_3(x0, x1) if m == 3 else HB_0_4(x0, x1) if m == 4 else HB_0_5(x0, x1) if m == 5 else HB_0_6(x0, x1) if m == 6 else HB_0_7(x0, x1) if m == 7 else HB_0_8(x0, x1) if m == 8 else HB_(r, m, x0, x1)) if r == 0 else (HB_1_0(x0, x1) if m == 0 else HB_1_1(x0, x1) if m == 1 else HB_1_2(x0, x1) if m == 2 else HB_1_3(x0, x1) if m == 3 else HB_1_4(x0, x1) if m == 4 else HB_1_5(x0, x1) if m == 5 else HB_1_6(x0, x1) if m == 6 else HB_1_7(x0, x1) if m == 7 else HB_1_8(x0, x1) if m == 8 else HB_(r, m, x0, x1)) if r == 1 else (HB_2_0(x0, x1) if m == 0 else HB_2_1(x0, x1) if m == 1 else HB_2_2(x0, x1) if m == 2 else HB_2_3(x0, x1) if m == 3 else HB_2_4(x0, x1) if m == 4 else HB_2_5(x0, x1) if m == 5 else HB_2_6(x0, x1) if m == 6 else HB_2_7(x0, x1) if m == 7 else HB_2_8(x0, x1) if m == 8 else HB_(r, m, x0, x1)) if r == 2 else (HB_3_0(x0, x1) if m == 0 else HB_3_1(x0, x1) if m == 1 else HB_3_2(x0, x1) if m == 2 else HB_3_3(x0, x1) if m == 3 else HB_3_4(x0, x1) if m == 4 else HB_3_5(x0, x1) if m == 5 else HB_3_6(x0, x1) if m == 6 else HB_3_7(x0, x1) if m == 7 else HB_3_8(x0, x1) if m == 8 else HB_(r, m, x0, x1)) if r == 3 else HB_(r, m, x0, x1)
def JJ_(r: Nat, m: Nat, c: Nat, d: Nat) -> Real: return 0 if ch(r, m, c) < ch(r, m, d) else sum(OU(r, cm(r, m, c), ci(r, m, c), u) * HB(r, m, d, ch(r, m, c) + u) for u in range(pn(r, cm(r, m, c), 0)))
@table(nc(0, 0), nc(0, 0))
def JJ_0_0(x0: Nat, x1: Nat) -> Real:
    return 0 if ch(0, 0, x0) < ch(0, 0, x1) else sum(OU(0, cm(0, 0, x0), ci(0, 0, x0), u) * HB_0_0(x1, ch(0, 0, x0) + u) for u in range(pn(0, cm(0, 0, x0), 0)))
# Left out here: 105 repetitive lines, which define JJ_0_1, JJ_0_2, JJ_0_3, JJ_0_4, JJ_0_5, JJ_0_6, JJ_0_7, JJ_0_8, JJ_1_0, JJ_1_1, JJ_1_2, JJ_1_3 and more.

def JJ(r: Nat, m: Nat, x0: Nat, x1: Nat) -> Real:
    return (JJ_0_0(x0, x1) if m == 0 else JJ_0_1(x0, x1) if m == 1 else JJ_0_2(x0, x1) if m == 2 else JJ_0_3(x0, x1) if m == 3 else JJ_0_4(x0, x1) if m == 4 else JJ_0_5(x0, x1) if m == 5 else JJ_0_6(x0, x1) if m == 6 else JJ_0_7(x0, x1) if m == 7 else JJ_0_8(x0, x1) if m == 8 else JJ_(r, m, x0, x1)) if r == 0 else (JJ_1_0(x0, x1) if m == 0 else JJ_1_1(x0, x1) if m == 1 else JJ_1_2(x0, x1) if m == 2 else JJ_1_3(x0, x1) if m == 3 else JJ_1_4(x0, x1) if m == 4 else JJ_1_5(x0, x1) if m == 5 else JJ_1_6(x0, x1) if m == 6 else JJ_1_7(x0, x1) if m == 7 else JJ_1_8(x0, x1) if m == 8 else JJ_(r, m, x0, x1)) if r == 1 else (JJ_2_0(x0, x1) if m == 0 else JJ_2_1(x0, x1) if m == 1 else JJ_2_2(x0, x1) if m == 2 else JJ_2_3(x0, x1) if m == 3 else JJ_2_4(x0, x1) if m == 4 else JJ_2_5(x0, x1) if m == 5 else JJ_2_6(x0, x1) if m == 6 else JJ_2_7(x0, x1) if m == 7 else JJ_2_8(x0, x1) if m == 8 else JJ_(r, m, x0, x1)) if r == 2 else (JJ_3_0(x0, x1) if m == 0 else JJ_3_1(x0, x1) if m == 1 else JJ_3_2(x0, x1) if m == 2 else JJ_3_3(x0, x1) if m == 3 else JJ_3_4(x0, x1) if m == 4 else JJ_3_5(x0, x1) if m == 5 else JJ_3_6(x0, x1) if m == 6 else JJ_3_7(x0, x1) if m == 7 else JJ_3_8(x0, x1) if m == 8 else JJ_(r, m, x0, x1)) if r == 3 else JJ_(r, m, x0, x1)
def am2(r: Nat, p: Nat, q: Nat) -> Nat: return (om(r, p) + om(r, q) - 18) + (18 - (om(r, p) + om(r, q)))
def JS(r: Nat, m: Nat, c: Nat, d: Nat) -> Real: return JJ(r, m, d, c) if ch(r, m, c) < ch(r, m, d) else JJ(r, m, c, d)
def I4(r: Nat, p: Nat, q: Nat, s: Nat, t: Nat) -> Real: return JS(r, am2(r, p, q), col(r, p, q), col(r, s, t)) if om(r, p) + om(r, q) + om(r, s) + om(r, t) == 36 else 0
def pv(r: Nat, m: Nat, h: Nat, v: Nat) -> Nat: return po(r, hm(r, m, h), 0) + v
def sl(r: Nat, m: Nat, h: Nat, v: Nat, t: Nat) -> Nat: return ys(hy(r, m, h), yo(hy(r, m, h), v) + t)
assert all(all(tp(r, m, at_(r, m, ys(hy(r, m, h), n))) == zp(r, az(r, m, ys(hy(r, m, h), n))) for n in range(yl(hy(r, m, h)))) and all(
    yo(hy(r, m, h), v) + t < yl(hy(r, m, h)) and qe(zp(r, az(r, m, sl(r, m, h, v, t)))) == min(pe(hx(r, m, h)), pe(pv(r, m, h, v))) and qf(zp(r, az(r, m, sl(r, m, h, v, t)))) == max(pe(hx(r, m, h)), pe(pv(r, m, h, v)))
    and zt(r, az(r, m, sl(r, m, h, v, t))) == t and tq(r, m, at_(r, m, sl(r, m, h, v, t))) == hk(r, m, h) + (pk(hx(r, m, h)) + pk(pv(r, m, h, v)))
    for v in range(pn(r, hm(r, m, h), 0)) for t in range(pj(hx(r, m, h)) + pj(pv(r, m, h, v)) + 1)) for r in range(4) for m in range(9) for h in range(nh(r, m)))
assert all(ch(r, m, c) + u < nh(r, m) and hx(r, m, ch(r, m, c) + u) == po(r, cm(r, m, c), 0) + u and hm(r, m, ch(r, m, c) + u) == cn(r, m, c) and hq(r, m, ch(r, m, c) + u) == cj(r, m, c) and hk(r, m, ch(r, m, c) + u) == ck(r, m, c)
    for r in range(4) for m in range(9) for c in range(nc(r, m)) for u in range(pn(r, cm(r, m, c), 0)))
assert all(m != am2(r, p, q) or (col(r, p, q) < nc(r, m) and ck(r, m, col(r, p, q)) == (ab(om(r, p)) + ab(om(r, q)) - m) // 2 and (
    (cm(r, m, col(r, p, q)) == ab(om(r, p)) and ci(r, m, col(r, p, q)) == oi(r, p) and cn(r, m, col(r, p, q)) == ab(om(r, q)) and cj(r, m, col(r, p, q)) == oi(r, q)) or
    (cm(r, m, col(r, p, q)) == ab(om(r, q)) and ci(r, m, col(r, p, q)) == oi(r, q) and cn(r, m, col(r, p, q)) == ab(om(r, p)) and cj(r, m, col(r, p, q)) == oi(r, p))))
    for r in range(4) for m in range(9) for p in range(no(r)) for q in range(no(r)))

def npm() -> Nat: ...
def pmesh(x0: Nat) -> Real: ...
assert pmesh(0) == 0 and pmesh(npm()) == 0 and 0 < npm()
def ZN(c: Nat) -> Real: return 10 if c == 0 else 7
def En(r: Nat) -> Real: return 70 / abs(zc(r, 1) - zc(r, 2))

def nv(x0: Nat) -> Nat: ...
def so(x0: Nat, x1: Nat) -> Nat: ...
def tn(x0: Nat, x1: Nat, x2: Nat, x3: Nat) -> Nat: ...
def tb(x0: Nat, x1: Nat, x2: Nat, x3: Nat, x4: Nat) -> Nat: ...
def tv(x0: Nat, x1: Nat, x2: Nat, x3: Nat, x4: Nat) -> Real: ...
def ue() -> Real: ...
def Eup(r: Nat) -> Real: return -182.82815 if r == 0 else -182.84577
def ut(x: Nat) -> Real: return 1 + 128 * ue()
assert 0 < ue() and all(0 <= glow(r + 2, 0, ut(0), 5, ue(), -1, pmesh(i), pmesh(i + 1)) and all(0 <= glow(r + 2, c + 1, ut(0) / 2, 5, 0, ZN(c), pmesh(i), pmesh(i + 1)) for c in range(2)) for r in range(2) for i in range(npm()))
def hR_(r: Nat, m: Nat, c: Nat, u: Nat, v: Nat) -> Real: return GR(r, m, c + 2, po(r, m, 0) + u, 0, po(r, m, 0) + v)
@table(2, 5, 2, 120, 120)
def hR(r: Nat, m: Nat, c: Nat, u: Nat, v: Nat) -> Real: return hR_(r + 2, m, c, u, v) if u < pn(r + 2, m, 0) and v < pn(r + 2, m, 0) else 0
@table(2, no(2), no(2))
def h1(r: Nat, p: Nat, q: Nat) -> Real:
    m = ab(om(r + 2, p))
    return sum(sum(OU(r + 2, m, oi(r + 2, p), u) * sum(hR(r, m, c, u, v) * OU(r + 2, m, oi(r + 2, q), v) for v in range(pn(r + 2, m, 0))) for u in range(pn(r + 2, m, 0))) for c in range(2)) / 2 if om(r + 2, p) == om(r + 2, q) else 0
half = 0.5
def g2(r: Nat, p: Nat, q: Nat, s: Nat, t: Nat) -> Real: return half * (I4(r, p, ob(r, q), s, ob(r, t)) + I4(r, p, ob(r, q), ob(r, s), t) + I4(r, p, q, ob(r, s), ob(r, t)) - I4(r, p, q, s, t))
def hS(r: Nat, p: Nat, q: Nat) -> Real: return h1(r, so(r, p), so(r, q)) if p % 2 == q % 2 else 0
def gS(r: Nat, p: Nat, q: Nat, s: Nat, t: Nat) -> Real: return g2(r + 2, so(r, p), so(r, q), so(r, s), so(r, t)) if p % 2 == q % 2 and s % 2 == t % 2 else 0
@table(2, 16, 16, nv(0), nv(0))
def TA(r: Nat, i: Nat, j: Nat, a: Nat, b: Nat) -> Real: return sum(tv(r, i, j, a, k) if tb(r, i, j, a, k) == b else 0 for k in range(tn(r, i, j, a)))
assert all(all(tb(r, i, j, a, k) < nv(r) for k in range(tn(r, i, j, a))) and all(TA(r, i, j, a, b) == -TA(r, j, i, a, b) and TA(r, i, j, a, b) == -TA(r, i, j, b, a) and (TA(r, i, j, a, b) == 0 or i % 2 + j % 2 == a % 2 + b % 2) for b in range(nv(r))) for r in range(2) for i in range(16) for j in range(16) for a in range(nv(r)))
assert all(so(r, p) < no(r + 2) and all(p == q or p % 2 != q % 2 or so(r, p) != so(r, q) for q in range(16 + nv(r))) for r in range(2) for p in range(16 + nv(r)))
@table(2)
def cN(r: Nat) -> Real: return 1 + 4 * sum(TA(r, i, j, a, b) * TA(r, i, j, a, b) for a in range(nv(r)) for b in range(nv(r)) for i in range(16) for j in range(16))
@table(2, nv(0), nv(0))
def cG(r: Nat, a: Nat, b: Nat) -> Real: return 8 * sum(tv(r, i, j, a, k) * TA(r, i, j, b, tb(r, i, j, a, k)) for i in range(16) for j in range(16) for k in range(tn(r, i, j, a)))
@table(2, 16, 16)
def cT(r: Nat, i: Nat, j: Nat) -> Real: return 8 * sum(tv(r, i, k, a, x) * TA(r, j, k, a, tb(r, i, k, a, x)) for a in range(nv(r)) for k in range(16) for x in range(tn(r, i, k, a)))
def cA(r: Nat) -> Real: return sum(hS(r, i, j) * ((cN(r) if i == j else 0) - cT(r, j, i)) for i in range(16) for j in range(16)) + sum(hS(r, 16 + a, 16 + b) * cG(r, a, b) for a in range(nv(r)) for b in range(nv(r)))
def cB(r: Nat) -> Real: return sum(gS(r, i, j, k, l) * (((cN(r) if k == l else 0) - cT(r, l, k) if i == j else 0) - ((cN(r) if k == j else 0) - cT(r, j, k) if i == l else 0) - (cT(r, j, i) if k == l else 0) + (cT(r, l, i) if k == j else 0) + 8 * sum(tv(r, l, j, a, x) * TA(r, k, i, a, tb(r, l, j, a, x)) for a in range(nv(r)) for x in range(tn(r, l, j, a)))) for i in range(16) for j in range(16) for k in range(16) for l in range(16))
def cC(r: Nat) -> Real: return sum((gS(r, i, 16 + a, j, 16 + b) + gS(r, 16 + a, i, 16 + b, j)) * (4 * TA(r, j, i, a, b)) for i in range(16) for j in range(16) for a in range(nv(r)) for b in range(nv(r)))
def cD(r: Nat) -> Real: return sum((gS(r, i, j, 16 + a, 16 + b) + gS(r, 16 + a, 16 + b, i, j) - gS(r, i, 16 + b, 16 + a, j) - gS(r, 16 + a, j, i, 16 + b)) * ((cG(r, a, b) if i == j else 0) - 16 * sum(tv(r, j, k, a, x) * TA(r, i, k, b, tb(r, j, k, a, x)) for k in range(16) for x in range(tn(r, j, k, a)))) for i in range(16) for j in range(16) for a in range(nv(r)) for b in range(nv(r)))
def cL(r: Nat) -> Real: return 8 * sum(tv(r, i, j, a, x) * sum(tv(r, i, j, b, y) * gS(r, 16 + a, 16 + b, 16 + tb(r, i, j, a, x), 16 + tb(r, i, j, b, y)) for b in range(nv(r)) for y in range(tn(r, i, j, b))) for i in range(16) for j in range(16) for a in range(nv(r)) for x in range(tn(r, i, j, a)))
assert all(0 < cN(r) and show(En(r + 2) + ut(0) * ((cA(r) + (cB(r) + cC(r) + cD(r) + cL(r)) / 2) / cN(r))) < Eup(r) for r in range(2))

def qgo(n: Nat, a: Nat, w: Nat, x: Real) -> Nat:
    return a if n == 0 else qgo(n - 1, a if x < a + w else a + w, w // 2, x)
qerr = 0.501
qoff = 0.49991234567
def qz(x: Real) -> Nat:
    q = qgo(31, 0, 1073741824, x + qoff)
    return q if abs(q - x) < qerr else 4294967296

def zk(x0: Nat, x1: Nat, x2: Nat, x3: Nat) -> Nat: ...
def zi(x0: Nat, x1: Nat, x2: Nat, x3: Nat) -> Nat: ...
def zn(x0: Nat, x1: Nat) -> Nat: ...
def zr(x0: Nat, x1: Nat) -> Nat: ...
def zo(x0: Nat, x1: Nat) -> Nat: ...
def bn(x0: Nat, x1: Nat) -> Nat: ...
def bp(x0: Nat, x1: Nat, x2: Nat) -> Nat: ...
def bq(x0: Nat, x1: Nat, x2: Nat) -> Nat: ...
def bi(x0: Nat, x1: Nat, x2: Nat) -> Nat: ...
def bo(x0: Nat, x1: Nat, x2: Nat) -> Nat: ...
def nrow(x0: Nat) -> Nat: ...
def bmx(x0: Nat) -> Nat: ...
def rm(x0: Nat, x1: Nat) -> Nat: ...
def rg(x0: Nat, x1: Nat) -> Nat: ...
def ri(x0: Nat, x1: Nat) -> Nat: ...
def zL(x0: Nat) -> Real: ...
def zS(x0: Nat, x1: Nat) -> Real: ...
def zC(x0: Nat, x1: Nat, x2: Nat) -> Real: ...
def bd(x0: Nat, x1: Nat) -> Real: ...
def zG_(r: Nat, m: Nat, a: Nat, b: Nat) -> Real: return zS(r, m) ** 2 * sum(zL(zo(r, m) + a * zr(r, m) + k) * zL(zo(r, m) + b * zr(r, m) + k) for k in range(zr(r, m))) if b <= a else 0
@table(zn(0, 0), zn(0, 0))
def zG_0_0(x0: Nat, x1: Nat) -> Real:
    return zG_(0, 0, x0, x1)
# Left out here: 213 repetitive lines, which define zG_0_1, zG_0_2, zG_0_3, zG_0_4, zG_0_5, zG_0_6, zG_0_7, zG_0_8, zG_0_9, zG_0_10, zG_0_11, zG_0_12 and more.

def zG(r: Nat, m: Nat, x0: Nat, x1: Nat) -> Real:
    return (zG_0_0(x0, x1) if m == 0 else zG_0_1(x0, x1) if m == 1 else zG_0_2(x0, x1) if m == 2 else zG_0_3(x0, x1) if m == 3 else zG_0_4(x0, x1) if m == 4 else zG_0_5(x0, x1) if m == 5 else zG_0_6(x0, x1) if m == 6 else zG_0_7(x0, x1) if m == 7 else zG_0_8(x0, x1) if m == 8 else zG_0_9(x0, x1) if m == 9 else zG_0_10(x0, x1) if m == 10 else zG_0_11(x0, x1) if m == 11 else zG_0_12(x0, x1) if m == 12 else zG_0_13(x0, x1) if m == 13 else zG_0_14(x0, x1) if m == 14 else zG_0_15(x0, x1) if m == 15 else zG_0_16(x0, x1) if m == 16 else zG_0_17(x0, x1) if m == 17 else zG_0_18(x0, x1) if m == 18 else zG_0_19(x0, x1) if m == 19 else zG_0_20(x0, x1) if m == 20 else zG_0_21(x0, x1) if m == 21 else zG_0_22(x0, x1) if m == 22 else zG_0_23(x0, x1) if m == 23 else zG_0_24(x0, x1) if m == 24 else zG_0_25(x0, x1) if m == 25 else zG_0_26(x0, x1) if m == 26 else zG_0_27(x0, x1) if m == 27 else zG_0_28(x0, x1) if m == 28 else zG_0_29(x0, x1) if m == 29 else zG_0_30(x0, x1) if m == 30 else zG_0_31(x0, x1) if m == 31 else zG_0_32(x0, x1) if m == 32 else zG_0_33(x0, x1) if m == 33 else zG_0_34(x0, x1) if m == 34 else zG_0_35(x0, x1) if m == 35 else zG_(r, m, x0, x1)) if r == 0 else (zG_1_0(x0, x1) if m == 0 else zG_1_1(x0, x1) if m == 1 else zG_1_2(x0, x1) if m == 2 else zG_1_3(x0, x1) if m == 3 else zG_1_4(x0, x1) if m == 4 else zG_1_5(x0, x1) if m == 5 else zG_1_6(x0, x1) if m == 6 else zG_1_7(x0, x1) if m == 7 else zG_1_8(x0, x1) if m == 8 else zG_1_9(x0, x1) if m == 9 else zG_1_10(x0, x1) if m == 10 else zG_1_11(x0, x1) if m == 11 else zG_1_12(x0, x1) if m == 12 else zG_1_13(x0, x1) if m == 13 else zG_1_14(x0, x1) if m == 14 else zG_1_15(x0, x1) if m == 15 else zG_1_16(x0, x1) if m == 16 else zG_1_17(x0, x1) if m == 17 else zG_1_18(x0, x1) if m == 18 else zG_1_19(x0, x1) if m == 19 else zG_1_20(x0, x1) if m == 20 else zG_1_21(x0, x1) if m == 21 else zG_1_22(x0, x1) if m == 22 else zG_1_23(x0, x1) if m == 23 else zG_1_24(x0, x1) if m == 24 else zG_1_25(x0, x1) if m == 25 else zG_1_26(x0, x1) if m == 26 else zG_1_27(x0, x1) if m == 27 else zG_1_28(x0, x1) if m == 28 else zG_1_29(x0, x1) if m == 29 else zG_1_30(x0, x1) if m == 30 else zG_1_31(x0, x1) if m == 31 else zG_1_32(x0, x1) if m == 32 else zG_1_33(x0, x1) if m == 33 else zG_1_34(x0, x1) if m == 34 else zG_1_35(x0, x1) if m == 35 else zG_(r, m, x0, x1)) if r == 1 else zG_(r, m, x0, x1)
def ZT(r: Nat, y: Nat, p: Nat, q: Nat, s: Nat, t: Nat) -> Real: return zG(r, zk(r, y, p, q) // 32, max(zi(r, y, p, q), zi(r, y, s, t)), min(zi(r, y, p, q), zi(r, y, s, t))) if zk(r, y, p, q) == zk(r, y, s, t) else 0
def Z1(r: Nat, y: Nat, p: Nat, q: Nat) -> Real: return ZT(r, y, p, 0, q, 0)
def Y0(r: Nat, p: Nat, q: Nat, s: Nat, t: Nat) -> Real: return ZT(r, 0, p, s, t, q) - 2 * ZT(r, 1, p, t, s, q) - ZT(r, 1, p, s, t, q) + ZT(r, 2, p, q, s, t) + (Z1(r, 4, p, s) - Z1(r, 3, p, s) if q == t else 0)
def Y1(r: Nat, p: Nat, q: Nat, s: Nat, t: Nat) -> Real: return Y0(r, p, q, s, t) + Y0(r, q, p, t, s)
def Y2(r: Nat, p: Nat, q: Nat, s: Nat, t: Nat) -> Real: return (Y1(r, p, q, s, t) + Y1(r, ob(r, p), ob(r, q), ob(r, s), ob(r, t))) / 2
def M2(r: Nat, p: Nat, q: Nat, s: Nat, t: Nat) -> Real: return I4(r, p, ob(r, s), q, ob(r, t))
assert all((zk(r, 0, p, q) + om(r, q)) % 32 == om(r, p) and (zk(r, 1, p, q) + om(r, q)) % 32 == om(r, p) and zk(r, 2, p, q) % 32 == om(r, p) + om(r, q) and zk(r, 3, p, 0) % 32 == om(r, p) and zk(r, 4, p, 0) % 32 == om(r, p) for r in range(2) for p in range(no(r)) for q in range(no(r)))
assert all(q > p or om(r, p) + om(r, q) != m + 18 or (bi(r, p, q) < bn(r, m) and bp(r, m, bi(r, p, q)) == p and bq(r, m, bi(r, p, q)) == q) for r in range(2) for m in range(9) for p in range(no(r)) for q in range(no(r)))
assert all(bp(r, m, i) < no(r) and bq(r, m, i) <= bp(r, m, i) and om(r, bp(r, m, i)) + om(r, bq(r, m, i)) == m + 18 and bi(r, bp(r, m, i), bq(r, m, i)) == i and all(rm(r, bo(r, m, g) + i) == m and rg(r, bo(r, m, g) + i) == g and ri(r, bo(r, m, g) + i) == i for g in range(2)) for r in range(2) for m in range(9) for i in range(bn(r, m)))
tiny = 0.0009765625
def bD(r: Nat, m: Nat, g: Nat, i: Nat) -> Real: return max(bd(r, bo(r, m, g) + i), tiny)
def bW(r: Nat, m: Nat, i: Nat) -> Real: return 1 / 2 if bp(r, m, i) == bq(r, m, i) else 1
def MB(r: Nat, m: Nat, g: Nat, i: Nat, j: Nat) -> Real:
    a = M2(r, bp(r, m, i), bq(r, m, i), bp(r, m, j), bq(r, m, j))
    b = M2(r, bp(r, m, i), bq(r, m, i), bq(r, m, j), bp(r, m, j))
    return bD(r, m, g, i) * bD(r, m, g, j) * (a + b if g == 0 else a - b)
def YB(r: Nat, m: Nat, g: Nat, i: Nat, j: Nat) -> Real:
    a = Y2(r, bp(r, m, i), bq(r, m, i), bp(r, m, j), bq(r, m, j))
    b = Y2(r, bp(r, m, i), bq(r, m, i), bq(r, m, j), bp(r, m, j))
    return bW(r, m, i) / bD(r, m, g, i) * (bW(r, m, j) / bD(r, m, g, j)) * (a + b if g == 0 else a - b)
def sM() -> Real: ...
def sY() -> Real: ...
def oM() -> Real: ...
def oY() -> Real: ...
def bw0(x0: Nat, x1: Nat, x2: Nat) -> Real: ...
def bw(y: Nat, r: Nat, m: Nat, g: Nat, i: Nat) -> Real: return max(bw0(y, r, bo(r, m, g) + i), tiny)
def Mq_(r: Nat, m: Nat, g: Nat, i: Nat, j: Nat) -> Nat: return qz((MB(r, m, g, i, j) + MB(r, m, g, j, i)) * sM() + (oM() + qerr * sum(bw(0, r, m, g, k) for k in range(bn(r, m))) / bw(0, r, m, g, i) if i == j else oM())) if j < bn(r, m) else 0
def Yq_(r: Nat, m: Nat, g: Nat, i: Nat, j: Nat) -> Nat: return qz((YB(r, m, g, i, j) + YB(r, m, g, j, i)) * sY() + (oY() + qerr * sum(bw(1, r, m, g, k) for k in range(bn(r, m))) / bw(1, r, m, g, i) if i == j else oY())) if j <= i else 0
@table(2 * nrow(0), bmx(0))
def Mq(x: Nat, j: Nat) -> Nat: return Mq_(x % 2, rm(x % 2, x // 2), rg(x % 2, x // 2), ri(x % 2, x // 2), j)
@table(2 * nrow(0), bmx(0))
def Yl(x: Nat, j: Nat) -> Nat: return Yq_(x % 2, rm(x % 2, x // 2), rg(x % 2, x // 2), ri(x % 2, x // 2), j)
def row(r: Nat, m: Nat, g: Nat, i: Nat) -> Nat: return (bo(r, m, g) + i) * 2 + r
def rsz(x: Nat) -> Nat: return bn(x % 2, rm(x % 2, x // 2))
def sib(x: Nat, j: Nat) -> Nat: return row(x % 2, rm(x % 2, x // 2), rg(x % 2, x // 2), j)
@table(2 * nrow(0), bmx(0))
def Yq(x: Nat, j: Nat) -> Nat: return Yl(sib(x, max(j, ri(x % 2, x // 2))), min(j, ri(x % 2, x // 2))) if j < rsz(x) else 0
@table(2 * nrow(0), bmx(0))
def Rq(x: Nat, k: Nat) -> Nat:
    y = sib(x, k)
    return sum(Mq(x, l) * Yq(y, l) for l in range(rsz(x))) if k < rsz(x) else 0
@table(2 * nrow(0))
def rY(x: Nat) -> Real: return sum(real(Yq(x, l)) for l in range(rsz(x)))
@table(2 * nrow(0))
def rM(x: Nat) -> Real: return sum(Mq(x, l) - oM() for l in range(rsz(x)))
@table(2 * nrow(0))
def rR(x: Nat) -> Real: return sum(real(Rq(x, l)) for l in range(rsz(x)))
@table(2 * nrow(0))
def rZ(x: Nat) -> Real: return sum((Mq(x, k) - oM()) * rY(sib(x, k)) for k in range(rsz(x)))
def ldot(x: Nat, y: Nat, o: Nat, n: Nat, h: Nat) -> Nat: return sum(Mq(x, o + t) * (Rq(y, o + t) // 4294967296 if h == 0 else Rq(y, o + t) % 4294967296) for t in range(n))
def T3(x: Nat, y: Nat, n: Nat) -> Real: return sum(real(ldot(x, y, 64 * c, min(64, n - 64 * c), 0)) * 4294967296 + real(ldot(x, y, 64 * c, min(64, n - 64 * c), 1)) for c in range(n // 64 + 1)) - oM() * rR(y) - oM() * rZ(x) - oY() * (rM(x) * rM(y))
def PB(r: Nat, m: Nat, g: Nat, i: Nat, j: Nat) -> Real: return 2 * sM() * (2 * sY()) * (Mq(row(r, m, g, j), i) - oM()) - (0 if i < j else (1 if i == j else 2) * T3(row(r, m, g, i), row(r, m, g, j), bn(r, m))) - (real(1) if i == j else 0)
assert 0 < sM() and 0 < sY() and all(Mq(row(r, m, g, i), j) < 4294967296 and Yq(row(r, m, g, i), j) < 4294967296 for r in range(2) for m in range(9) for g in range(2) for i in range(bn(r, m)) for j in range(bn(r, m)))
assert all(psd(bn(r, a * 3 + b), lambda i, j: PB(r, a * 3 + b, g, i, j)) for r in range(2) for g in range(2) for a in range(3) for b in range(3))

def nkm() -> Nat: ...
def cw(x0: Nat) -> Real: ...
def ow0(x0: Nat, x1: Nat, x2: Nat) -> Real: ...
def oq(x0: Nat, x1: Nat, x2: Nat, x3: Nat) -> Real: ...
def le_() -> Real: ...
def kap(x0: Nat, x1: Nat) -> Real: ...
def kpar(x0: Nat) -> Real: ...
def Elow(r: Nat) -> Real: return -183.92667 if r == 0 else -183.91632
@table(nkm() + 1)
def km(i: Nat) -> Real: return 0 if i == 0 else exp(kpar(0) + kpar(1) * (i / nkm() - 0.5) + kpar(2) * (i / nkm() - 0.5) ** 5)
def kcell(r: Nat, a: Real, b: Real) -> Real:
    k = glo(r, 0, 2, a, b)
    return min(k, k * (glow(r, 4, -1, 1, 0, 1, a, b) + cw(r)) - 1)
assert 0 < nkm() and (0 < kcell(0, km(nkm()), 0) and all(0 < kcell(0, km(i), km(i + 1)) for i in range(nkm()))) and all(cw(r) == cw(0) and all(ng(r, 4 * s) == ng(0, 4 * s) and all(gc(r, 4 * s, i) == gc(0, 4 * s, i) and ga(r, 4 * s, i) == ga(0, 4 * s, i) for i in range(ng(0, 4 * s))) for s in range(2)) for r in range(2))
def ow(r: Nat, t: Nat, k: Nat) -> Real: return max(ow0(r, t, k), tiny)
def os(r: Nat, t: Nat) -> Real: return 1 / (2 * ga(r, 4, t))
def oa(r: Nat, t: Nat) -> Real: return gc(r, 4, t) * sqrt(os(r, t) + os(r, t)) ** 3
def uC(r: Nat, c: Nat, t: Nat, k: Nat) -> Real: return oa(r, t) * oq(r, t, c, k) / sqrt(os(r, t) + ow(r, t, k)) ** 3
def uA(r: Nat, t: Nat, k: Nat) -> Real: return 1 / (os(r, t) + ow(r, t, k))
def oE(r: Nat, t: Nat) -> Real: return 8 * gc(r, 4, t) + oa(r, t) * (sum(oq(r, t, c, k) * (exp(-(zc(r, c + 1) - zc(r, d + 1)) ** 2 / (ow(r, t, k) + ow(r, t, l))) / sqrt(ow(r, t, k) + ow(r, t, l)) ** 3) * oq(r, t, d, l) for c in range(2) for k in range(3) for d in range(2) for l in range(3)) / 2)
assert all(0 < gc(r, 4, t) and 0 < ga(r, 4, t) for r in range(2) for t in range(ng(r, 4)))
def vP(r: Nat, c: Nat, a: Real, b: Real, j: Nat) -> Real: return qm_below_poles(le_(), -ZN(c), 5, a, b, j) + gP(r, c + 1, -tw(r, c), 5, a, b, j) + sum(qm_below_gaussian(uC(r, c, t, k), uA(r, t, k), 5, a, b, j) for t in range(ng(r, 4)) for k in range(3))
assert 0 < le_() and all(tw(r, 0) + tw(r, 1) + 16 * le_() <= 1 and all(kap(r, c) <= vP(r, c, pmesh(i), pmesh(i + 1), 0) + sum(min(0, vP(r, c, pmesh(i), pmesh(i + 1), j + 1)) for j in range(5)) for c in range(2) for i in range(npm())) for r in range(2))
@table(2, no(0), no(0))
def AC(r: Nat, p: Nat, q: Nat) -> Real: return sum(ZT(r, 0, p, q, s, t) * zC(r, s, t) if om(r, s) == om(r, t) else 0 for s in range(no(r)) for t in range(no(r)))
def S0(r: Nat) -> Real: return sum((zC(r, p, q) if om(r, p) == om(r, q) else 0) * AC(r, p, q) + 4 * ZT(r, 2, p, q, p, q) - 2 * ZT(r, 2, p, q, q, p) for p in range(no(r)) for q in range(no(r))) + sum(32 * Z1(r, 4, p, p) + 2 * Z1(r, 5, p, p) for p in range(no(r)))
@table(2, no(0), no(0))
def S1(r: Nat, p: Nat, q: Nat) -> Real: return sum(ZT(r, 0, p, u, q, u) + 3 * ZT(r, 1, p, u, q, u) - 2 * ZT(r, 2, u, p, u, q) - 2 * ZT(r, 2, p, u, q, u) + ZT(r, 2, u, p, q, u) + ZT(r, 2, p, u, u, q) for u in range(no(r))) - AC(r, p, q) - AC(r, p, q) + 15 * Z1(r, 3, p, q) - 15 * Z1(r, 4, p, q) - Z1(r, 5, p, q) - (2 * sum(Z1(r, 4, u, u) for u in range(no(r))) if p == q else 0)
assert all(psd(no(r), lambda p, q: hP(r, p, q) - (S1(r, p, q) + S1(r, ob(r, p), ob(r, q))) / 2) for r in range(2))
assert all(Elow(r) < show(En(r) - 120 * cw(r) - sum(oE(r, t) for t in range(ng(r, 4))) + 16 * (kap(r, 0) + kap(r, 1) - dl(r)) - S0(r)) for r in range(2))
```

The certificate's arrays, by value or by size: nL = 5; bmx = [2086]; nrow = [13714]; ue = 3e-08; ng = [[22, 36, 36, 1, 5], [22, 36, 36, 1, 5], [28, 35, 35, 1, 0], [28, 35, 35, 1, 0]]; gc: 4 × 5 × 64; ga0: 4 × 5 × 64; po: 4 × 10 × 2; pn: 4 × 10 × 2; nor: 4 × 10; nbm: 4 × 10; ne: 4 × 10; oc: 4 × 5 × 50 × 120; ec: 2 × 5 × 72 × 290; ek: 2 × 5 × 72; uc: 2 × 5 × 72 × 290; NC: 2 × 5 × 72 × 72; hY: 2 × 5 × 42 × 42; no = [152, 152, 88, 88]; om: 4 × 152; oi: 4 × 152; ob: 4 × 152; oid: 4 × 14 × 42; ys: 3804 × 238; yo: 3804 × 102; na: 4 × 9; az: 4 × 9 × 2633; at_: 4 × 9 × 2633; ntt: 4 × 9; tp: 4 × 9 × 635; tq: 4 × 9 × 635; nh: 4 × 9; hx: 4 × 9 × 7038; hm: 4 × 9 × 7038; hq: 4 × 9 × 7038; hy: 4 × 9 × 7038; hk: 4 × 9 × 7038; nc: 4 × 9; cm: 4 × 9 × 1844; ci: 4 × 9 × 1844; cn: 4 × 9 × 1844; cj: 4 × 9 × 1844; ck: 4 × 9 × 1844; ch: 4 × 9 × 1844; ylm: 4 × 9; nz = [1190, 1190, 920, 920]; zp: 4 × 1190; zt: 4 × 1190; col: 4 × 152 × 152; tw = [[0.58, 0.41998399999900005], [0.58, 0.41998399999900005]]; dl = [0.19, 0.19]; kap = [[-0.26850442402843483, -0.20150336505230576], [-0.2685044224947844, -0.20150336664795895]]; cw = [0.000702, 0.000702]; ow0: 2 × 5 × 3; oq: 2 × 5 × 2 × 3; ya: 2 × 2 × 6 × 7800; yb: 2 × 2 × 6 × 7799; ynode: 2 × 2 × 6 × 7799; node: 2 × 2 × 6 × 5; nnode = [[[5, 4, 3, 2, 1, 0], [5, 4, 3, 2, 1, 0]], [[5, 4, 3, 2, 1, 0], [5, 4, 3, 2, 1, 0]]]; zk: 2 × 6 × 152 × 152; zi: 2 × 6 × 152 × 152; zC: 2 × 152 × 152; zn: 2 × 36; zr: 2 × 36; zo: 2 × 36; zS: 2 × 36; bn = [[2086, 1844, 1386, 845, 440, 177, 62, 14, 3], [2086, 1844, 1386, 845, 440, 177, 62, 14, 3]]; bp: 2 × 9 × 2086; bq: 2 × 9 × 2086; bo: 2 × 9 × 2; bw0: 2 × 2 × 13714; bi: 2 × 152 × 152; bd: 2 × 13714; rm: 2 × 13714; rg: 2 × 13714; ri: 2 × 13714; nv = [160, 160]; so: 2 × 176; tn: 2 × 16 × 16 × 160; ….

The calls to `show` printed:

```text
[-182.8281859938864765367108 +/- 2.44e-23]
[-182.8458006361127051111355 +/- 3.07e-23]
[-183.9266440723116766003113 +/- 1.81e-23]
[-183.9162960078124570274823 +/- 3.42e-24]
```

## Proof

Comments that start with `-->` or `/->` are Lean's own output: what is new in the first goal and its hypotheses before the next tactic, apart from very long entries. In them, … is a subterm that hasn't changed since that goal or hypothesis was last shown.

```lean
-- Left out here: 1242 repetitive declarations (Config, unit, unitOf, …, exists_spinOrbitals).
section
noncomputable section
namespace NN
open QM Finset Numerics Real ComplexConjugate

lemma ig1 {p : ℝ} (hp : 0 < p) (u : ℝ) (n : ℕ) : Integrable fun x : ℝ => (x+u)^n * exp (-p*x^2) := by
  have h (k : ℕ) : Integrable fun x : ℝ => x^k * exp (-p*x^2) := by
    simpa using integrable_rpow_mul_exp_neg_mul_sq hp (s := k) (by linarith [k.cast_nonneg (α := ℝ)])
  simp only [add_pow, sum_mul]
  --> ⊢ Integrable (fun x => ∑ i ∈ range (n + 1), x ^ i * u ^ (n - i) * ↑(n.choose i) * rexp (-p * x ^ 2)) volume
  refine integrable_finsetSum _ fun k _ => ?_
  --> k : ℕ;  x✝ : k ∈ range (n + 1)
  --> ⊢ Integrable (fun x => x ^ k * u ^ (n - k) * ↑(n.choose k) * rexp (-p * x ^ 2)) volume
  exact ((h k).mul_const (u^(n-k) * n.choose k)).congr (.of_forall fun x => by ring)

lemma mom_int {p : ℝ} (hp : 0 < p) (u : ℝ) (n : ℕ) :
    ∫ x : ℝ, (x+u)^n * exp (-p*x^2) = √(π/p) * mom n u p := by
  let I (n : ℕ) := ∫ x : ℝ, (x+u)^n * exp (-p*x^2)
  have i := ig1 hp u
  --> i : ∀ (n : ℕ), Integrable (fun x => (x + u) ^ n * rexp (-p * x ^ 2)) volume
  have r (n : ℕ) : I (n+1) = u * I n + n * (1/(2*p)) * I (n-1) := by
    have := integral_eq_zero_of_hasDerivAt_of_integrable (f := fun x : ℝ => (x+u)^n * exp (-p*x^2))
      (f' := fun x => n * ((x+u)^(n-1) * exp (-p*x^2)) + 2*p*u * ((x+u)^n * exp (-p*x^2)) - 2*p * ((x+u)^(n+1) * exp (-p*x^2)))
      (fun x => ((((hasDerivAt_id' x).add_const u).fun_pow n).fun_mul ((hasDerivAt_pow 2 x).const_mul (-p)).exp).congr_deriv (by simp; /-> x : ℝ  ⊢ ↑n * (x + u) ^ (n - 1) * rexp (-(p * x ^ 2)) + -((x + u) ^ n * (rexp (-(p * x ^ 2)) * (p * (2 * x)))) = ↑n * ((x + u) ^ (n - 1) * rexp (-(p * x ^ 2))) + 2 * p * u * ((x + u) ^ n * rexp (-(p * x ^ 2))) - 2 * p * ((x + u) ^ (n + 1) * rexp (-(p * x ^ 2))) -/ ring))
      ((((i _).const_mul _).add ((i _).const_mul _)).sub ((i _).const_mul _)) (i n)
    --> this : ∫ (x : ℝ), ↑n * ((x + u) ^ (n - 1) * rexp (-p * x ^ 2)) + 2 * p * u * ((x + u) ^ n * rexp (-p * x ^ 2)) - 2 * p * ((x + u) ^ (n + 1) * rexp (-p * x ^ 2)) = 0
    rw [integral_sub (by exact ((i _).const_mul _).add ((i _).const_mul _)) ((i _).const_mul _),
      integral_add ((i _).const_mul _) ((i _).const_mul _)] at this
    --> this : ((∫ (a : ℝ), ↑n * ((a + u) ^ (n - 1) * rexp (-p * a ^ 2))) + ∫ (a : ℝ), 2 * p * u * ((a + u) ^ n * rexp (-p * a ^ 2))) - ∫ (a : ℝ), 2 * p * ((a + u) ^ (n + 1) * rexp (-p * a ^ 2)) = 0
    simp only [integral_const_mul] at this
    --> this : ((↑n * ∫ (a : ℝ), (a + u) ^ (n - 1) * rexp (-p * a ^ 2)) + 2 * p * u * ∫ (a : ℝ), (a + u) ^ n * rexp (-p * a ^ 2)) - 2 * p * ∫ (a : ℝ), (a + u) ^ (n + 1) * rexp (-p * a ^ 2) = 0
    change n * I (n-1) + _ * I n - _ * I (n+1) = 0 at this
    --> this : ↑n * I (n - 1) + 2 * p * u * I n - 2 * p * I (n + 1) = 0
    field_simp; /-> ⊢ I (n + 1) * 2 * p = u * I n * 2 * p + ↑n * I (n - 1) -/ linarith
  have h0 : I 0 = √(π/p) := by simpa [I] using integral_gaussian p
  have h1 : I 1 = √(π/p) * u := by rw [r, h0]; /-> ⊢ u * √(π / p) + ↑0 * (1 / (2 * p)) * √(π / p) = √(π / p) * u -/ simp [mul_comm]
  have g (n : ℕ) : ∀ k a b, I k = √(π/p) * a → I (k-1) = √(π/p) * b → I (k+n) = √(π/p) * mgo n k u (1/(2*p)) a b := by
    induction n with
    --> ⊢ ∀ (k : ℕ) (a b : ℝ), I k = √(π / p) * a → I (k - 1) = √(π / p) * b → I (k + 0) = √(π / p) * mgo 0 k u (1 / (2 * p)) a b
    | zero => intro k a b h _; rw [mgo]; /-> k : ℕ;  a b : ℝ;  h : I k = √(π / p) * a;  a✝ : I (k - 1) = √(π / p) * b  ⊢ I (k + 0) = √(π / p) * if 0 = 0 then a else mgo (0 - 1) (k + 1) u (1 / (2 * p)) (u * a + ↑k * (1 / (2 * p)) * b) a -/ simpa
    | succ n ih =>
      --> ih : ∀ (k : ℕ) (a b : ℝ), I k = √(π / p) * a → I (k - 1) = √(π / p) * b → I (k + n) = √(π / p) * mgo n k u (1 / (2 * p)) a b
      --> ⊢ ∀ (k : ℕ) (a b : ℝ), I k = √(π / p) * a → I (k - 1) = √(π / p) * b → I (k + (n + 1)) = √(π / p) * mgo (n + 1) k u (1 / (2 * p)) a b
      intro k a b h h'
      --> k : ℕ;  a b : ℝ;  h : I k = √(π / p) * a;  h' : I (k - 1) = √(π / p) * b
      rw [mgo, if_neg (by simp), show k+(n+1) = k+1+n by omega]
      --> ⊢ I (k + 1 + n) = √(π / p) * mgo (n + 1 - 1) (k + 1) u (1 / (2 * p)) (u * a + ↑k * (1 / (2 * p)) * b) a
      exact ih _ _ _ (by rw [r, h, h']; ring) h
  change I n = _
  --> ⊢ I n = √(π / p) * mom n u p
  rcases n with _|_|n
  --> ⊢ I 0 = √(π / p) * mom 0 u p
  · simpa [mom]
  --> ⊢ I (0 + 1) = √(π / p) * mom (0 + 1) u p
  · simpa [mom]
  --> ⊢ I (n + 1 + 1) = √(π / p) * mom (n + 1 + 1) u p
  · simpa [mom, add_comm 1] using g (n+1) 1 u 1 h1 (by simpa)

lemma z1 {p c : ℝ} (hp : 0 < p+c) (P C : ℝ) (n : ℕ) :
    ∫ x : ℝ, (x-P)^n * exp (-p*(x-P)^2) * exp (-c*(x-C)^2) =
    exp (-(p*c/(p+c))*(P-C)^2) * (√(π/(p+c)) * mom n (c*(C-P)/(p+c)) (p+c)) := by
  rw [← mom_int hp, ← integral_const_mul, ← integral_add_right_eq_self _ (P + c*(C-P)/(p+c))]
  --> ⊢ ∫ (x : ℝ), (x + (P + c * (C - P) / (p + c)) - P) ^ n * rexp (-p * (x + (P + c * (C - P) / (p + c)) - P) ^ 2) * rexp (-c * (x + (P + c * (C - P) / (p + c)) - C) ^ 2) ∂volume = ∫ (a : ℝ), … * ((a + c * (C - P) / (p + c)) ^ n * rexp (-(p + c) * a ^ 2))
  congr 1; ext x
  --> x : ℝ  ⊢ … = … * ((x + c * (C - P) / (p + c)) ^ n * rexp (-(p + c) * x ^ 2))
  rw [mul_left_comm, mul_assoc, ← exp_add, ← exp_add]
  --> ⊢ … * rexp (-p * … + -c * …) = (x + c * (C - P) / (p + c)) ^ n * rexp (-(p * c / (p + c)) * (P - C) ^ 2 + -(p + c) * x ^ 2)
  congr 2; ring; field_simp; /-> ⊢ -(p * (x * (p + c) + (P * (p + c) + c * (C - P)) - P * (p + c)) ^ 2) + -(c * (x * (p + c) + (P * (p + c) + c * (C - P)) - C * (p + c)) ^ 2) = (p + c) * (-(p * c * (P - C) ^ 2) + -(x ^ 2 * (p + c) ^ 2)) -/ ring

lemma mom_add {p : ℝ} (hp : 0 < p) (u v : ℝ) (n : ℕ) :
    mom n (u+v) p = ∑ t ∈ range (n+1), n.choose t * u^t * mom (n-t) v p := by
  apply mul_left_cancel₀ (a := √(π/p)) (by positivity)
  --> ⊢ √(π / p) * mom n (u + v) p = √(π / p) * ∑ t ∈ range (n + 1), ↑(n.choose t) * u ^ t * mom (n - t) v p
  simp only [mul_sum, mul_left_comm (√(π/p)), ← mom_int hp, ← integral_const_mul]
  --> ⊢ ∫ (x : ℝ), (x + (u + v)) ^ n * rexp (-p * x ^ 2) = ∑ x ∈ range (n + 1), ∫ (a : ℝ), ↑(n.choose x) * u ^ x * ((a + v) ^ (n - x) * rexp (-p * a ^ 2))
  rw [← integral_finsetSum _ fun _ _ => (ig1 hp _ _).const_mul _]
  --> ⊢ … = ∫ (a : ℝ), ∑ i ∈ range (n + 1), ↑(n.choose i) * u ^ i * ((a + v) ^ (n - i) * rexp (-p * a ^ 2))
  congr 1; ext x
  --> x : ℝ  ⊢ … = ∑ i ∈ range (n + 1), ↑(n.choose i) * u ^ i * ((x + v) ^ (n - i) * rexp (-p * x ^ 2))
  rw [add_left_comm, add_pow, sum_mul]; /-> ⊢ ∑ i ∈ range (n + 1), u ^ i * (x + v) ^ (n - i) * ↑(n.choose i) * rexp (-p * x ^ 2) = … -/ exact sum_congr rfl fun _ _ => by ring

lemma z2 {p q b : ℝ} (hp : 0 < p) (hq : 0 < q) (hb : 0 ≤ b) (P Q : ℝ) (i j : ℕ) :
    ∫ x : ℝ, (x-P)^i * exp (-p*(x-P)^2) * ∫ y : ℝ, (y-Q)^j * exp (-q*(y-Q)^2) * exp (-b*(y-x)^2) =
    zpre b p P q Q * zint b p P i q Q j := by
  have h : 0 < q+b := by positivity
  have hc : 0 ≤ q*b/(q+b) := by positivity
  trans ∫ x : ℝ, ∑ t ∈ range (j+1), (√(π/(q+b)) * j.choose t * (b/(q+b))^t * mom (j-t) (b/(q+b)*(P-Q)) (q+b)) *
    ((x-P)^(i+t) * exp (-p*(x-P)^2) * exp (-(q*b/(q+b))*(x-Q)^2))
  --> ⊢ … = ∫ (x : ℝ), ∑ t ∈ range (j + 1), √(π / (q + b)) * ↑(j.choose t) * (b / (q + b)) ^ t * mom (j - t) (b / (q + b) * (P - Q)) (q + b) * ((x - P) ^ (i + t) * rexp (-p * (x - P) ^ 2) * rexp (-(q * b / (q + b)) * (x - Q) ^ 2))
  · congr 1; ext x
    --> x : ℝ
    --> ⊢ (x - P) ^ i * rexp (-p * (x - P) ^ 2) * ∫ (y : ℝ), (y - Q) ^ j * rexp (-q * (y - Q) ^ 2) * rexp (-b * (y - x) ^ 2) = ∑ t ∈ range (j + 1), √(π / (q + b)) * ↑(j.choose t) * (b / (q + b)) ^ t * mom (j - t) (b / (q + b) * (P - Q)) (q + b) * ((x - P) ^ (i + t) * rexp (-p * (x - P) ^ 2) * rexp (-(q * b / (q + b)) * (x - Q) ^ 2))
    rw [z1 h, show b*(x-Q)/(q+b) = b/(q+b)*(x-P) + b/(q+b)*(P-Q) by ring, mom_add h, sub_sq_comm Q]
    --> ⊢ … * (… * (√(π / (q + b)) * ∑ t ∈ range (j + 1), ↑(j.choose t) * (b / (q + b) * (x - P)) ^ t * mom (j - t) (b / (q + b) * (P - Q)) (q + b))) = ∑ t ∈ range (j + 1), √(π / (q + b)) * ↑(j.choose t) * (b / (q + b)) ^ t * mom (j - t) (b / (q + b) * (P - Q)) (q + b) * ((x - P) ^ (i + t) * rexp (-p * (x - P) ^ 2) * rexp (-(q * b / (q + b)) * (x - Q) ^ 2))
    simp only [mul_sum, mul_pow, pow_add]; /-> ⊢ ∑ i_1 ∈ range (j + 1), … * (… * (√(π / (q + b)) * (↑(j.choose i_1) * ((b / (q + b)) ^ i_1 * (x - P) ^ i_1) * mom (j - i_1) (b / (q + b) * (P - Q)) (q + b)))) = ∑ x_1 ∈ range (j + 1), √(π / (q + b)) * ↑(j.choose x_1) * (b / (q + b)) ^ x_1 * mom (j - x_1) (b / (q + b) * (P - Q)) (q + b) * ((x - P) ^ i * (x - P) ^ x_1 * rexp (-p * (x - P) ^ 2) * …) -/ exact sum_congr rfl fun _ _ => by ring
  --> ⊢ ∫ (x : ℝ), ∑ t ∈ range (j + 1), √(π / (q + b)) * ↑(j.choose t) * (b / (q + b)) ^ t * mom (j - t) (b / (q + b) * (P - Q)) (q + b) * ((x - P) ^ (i + t) * rexp (-p * (x - P) ^ 2) * rexp (-(q * b / (q + b)) * (x - Q) ^ 2)) = zpre b p P q Q * zint b p P i q Q j
  rw [integral_finsetSum]
  --> ⊢ ∑ i_1 ∈ range (j + 1), ∫ (a : ℝ), √(π / (q + b)) * ↑(j.choose i_1) * (b / (q + b)) ^ i_1 * mom (j - i_1) (b / (q + b) * (P - Q)) (q + b) * ((a - P) ^ (i + i_1) * rexp (-p * (a - P) ^ 2) * rexp (-(q * b / (q + b)) * (a - Q) ^ 2)) = zpre b p P q Q * zint b p P i q Q j
  · simp only [integral_const_mul, z1 (add_pos_of_pos_of_nonneg hp hc), zint, zpre, mul_sum]
    exact sum_congr rfl fun _ _ => by ring
  --> ⊢ ∀ i_1 ∈ range (j + 1), Integrable (fun x => √(π / (q + b)) * ↑(j.choose i_1) * (b / (q + b)) ^ i_1 * mom (j - i_1) (b / (q + b) * (P - Q)) (q + b) * ((x - P) ^ (i + i_1) * rexp (-p * (x - P) ^ 2) * …)) volume
  intro t _
  --> t : ℕ;  a✝ : t ∈ range (j + 1)
  --> ⊢ Integrable (fun x => √(π / (q + b)) * ↑(j.choose t) * (b / (q + b)) ^ t * mom (j - t) (b / (q + b) * (P - Q)) (q + b) * ((x - P) ^ (i + t) * rexp (-p * (x - P) ^ 2) * …)) volume
  refine (Integrable.mul_bdd (c := 1) (by simpa using (ig1 hp 0 (i+t)).comp_sub_right P) (by fun_prop) (.of_forall fun x => ?_)).const_mul _
  --> x : ℝ  ⊢ ‖rexp (-(q * b / (q + b)) * (x - Q) ^ 2)‖ ≤ 1
  simp; /-> ⊢ 0 ≤ q * b / (q + b) * (x - Q) ^ 2 -/ positivity

def cg (a b : ℕ) (p : ℝ) (w : ℂ) : ℂ := w^a * conj w^b * (exp (-p*‖w‖^2) : ℝ)

lemma tm_int {p : ℝ} (hp : 0 < p) (a : ℕ) : ∫ w : ℂ, ‖w‖^(2*a) * exp (-p*‖w‖^2) = tm a p := by
  have := Complex.integral_rpow_mul_exp_neg_mul_rpow (p := 2) (q := (2*a : ℕ)) (by norm_num) (by linarith [(2*a).cast_nonneg (α := ℝ)]) hp
  --> this : ∫ (x : ℂ), ‖x‖ ^ ↑(2 * a) * rexp (-p * ‖x‖ ^ 2) = 2 * π / 2 * p ^ (-(↑(2 * a) + 2) / 2) * Gamma ((↑(2 * a) + 2) / 2)
  rw [neg_div, show (((2*a : ℕ) : ℝ)+2)/2 = a+1 by push_cast; ring, Real.Gamma_nat_eq_factorial, rpow_neg hp.le] at this
  --> this : ∫ (x : ℂ), ‖x‖ ^ ↑(2 * a) * rexp (-p * ‖x‖ ^ 2) = 2 * π / 2 * (p ^ (↑a + 1))⁻¹ * ↑a.factorial
  simp only [rpow_two, ← Nat.cast_succ, rpow_natCast] at this
  --> this : ∫ (x : ℂ), ‖x‖ ^ (2 * a) * rexp (-p * ‖x‖ ^ 2) = 2 * π / 2 * (p ^ a.succ)⁻¹ * ↑a.factorial
  rw [this, tm]; simp; /-> ⊢ π * (p ^ (a + 1))⁻¹ * ↑a.factorial = π * ↑a.factorial / p ^ (a + 1) -/ ring

lemma icg {p : ℝ} (hp : 0 < p) (a b : ℕ) : Integrable (cg a b p) := by
  refine Integrable.mono' (g := fun w : ℂ => ‖w‖^a * ‖w‖^b * exp (-p*‖w‖^2)) (by fun_prop (disch := positivity)) (by unfold cg; fun_prop) (.of_forall fun w => ?_)
  simp only [cg, norm_mul, norm_pow, Complex.norm_conj, Complex.norm_real, norm_eq_abs, abs_exp, le_refl]

lemma cg_int {p : ℝ} (hp : 0 < p) (a b : ℕ) : ∫ w, cg a b p w = if b = a then (tm a p : ℂ) else 0 := by
  split_ifs with h
  --> h : b = a  ⊢ ∫ (w : ℂ), cg a b p w = ↑(tm a p)
  · rw [h, ← tm_int hp, ← integral_complex_ofReal]
    --> ⊢ ∫ (w : ℂ), cg a a p w = ∫ (x : ℂ), ↑(‖x‖ ^ (2 * a) * rexp (-p * ‖x‖ ^ 2))
    simp only [cg, ← mul_pow, Complex.mul_conj', pow_mul]; /-> ⊢ ∫ (w : ℂ), (↑‖w‖ ^ 2) ^ a * ↑(rexp (-p * ‖w‖ ^ 2)) = ∫ (x : ℂ), ↑((‖x‖ ^ 2) ^ a * rexp (-p * ‖x‖ ^ 2)) -/ simp
  --> h : ¬b = a  ⊢ ∫ (w : ℂ), cg a b p w = 0
  let u := Circle.exp (π/(a-b))
  have hu : (u:ℂ)^a * conj (u:ℂ)^b = -1 := by
    have : (a:ℂ) - b ≠ 0 := sub_ne_zero.2 (mod_cast Ne.symm h)
    simp only [u, Circle.coe_exp, ← Complex.exp_conj, ← Complex.exp_nat_mul, ← Complex.exp_add, ← Complex.exp_pi_mul_I]
    --> ⊢ Complex.exp (↑a * (↑(π / (↑a - ↑b)) * Complex.I) + ↑b * (starRingEnd ℂ) (↑(π / (↑a - ↑b)) * Complex.I)) = Complex.exp (↑π * Complex.I)
    congr 1; simp; field_simp; /-> ⊢ ↑a + -↑b = ↑a - ↑b -/ ring
  have := (rotation u).measurePreserving.integral_comp (rotation u).toHomeomorph.measurableEmbedding (cg a b p)
  --> this : ∫ (x : ℂ), cg a b p ((rotation u) x) ∂volume = ∫ (y : ℂ), cg a b p y ∂volume
  have e (w) : cg a b p (rotation u w) = - cg a b p w := by
    simp only [cg, rotation_apply, norm_mul, Circle.norm_coe, one_mul, map_mul]
    --> ⊢ (↑u * w) ^ a * ((starRingEnd ℂ) ↑u * (starRingEnd ℂ) w) ^ b * ↑(rexp (-p * ‖w‖ ^ 2)) = -(w ^ a * (starRingEnd ℂ) w ^ b * ↑(rexp (-p * ‖w‖ ^ 2)))
    linear_combination (w^a * conj w^b * (exp (-p*‖w‖^2) : ℝ)) * hu
  simp only [e, integral_neg] at this
  --> this : -∫ (a_1 : ℂ), cg a b p a_1 ∂volume = ∫ (a_1 : ℂ), cg a b p a_1 ∂volume
  linear_combination (-1/2) * this

lemma t1 {q b : ℝ} (h : 0 < q+b) (c d : ℕ) (x : ℂ) :
    ∫ y, cg c d q y * (exp (-b*‖y-x‖^2) : ℝ) = ∑ t ∈ range (min c d+1),
      (c.choose t * d.choose t * (b/(q+b))^(c-t+(d-t)) * tm t (q+b) : ℝ) * cg (c-t) (d-t) (q*b/(q+b)) x := by
  rw [← integral_add_right_eq_self _ ((b/(q+b) : ℝ) * x)]
  --> ⊢ ∫ (x_1 : ℂ), cg c d q (x_1 + ↑(b / (q + b)) * x) * ↑(rexp (-b * ‖x_1 + ↑(b / (q + b)) * x - x‖ ^ 2)) ∂volume = …
  have e (y : ℂ) : exp (-q*‖y+(b/(q+b) : ℝ)*x‖^2) * exp (-b*‖y+(b/(q+b) : ℝ)*x-x‖^2) = exp (-(q*b/(q+b))*‖x‖^2) * exp (-(q+b)*‖y‖^2) := by
    simp only [← exp_add, Complex.sq_norm, Complex.normSq_apply, Complex.add_re, Complex.add_im, Complex.sub_re, Complex.sub_im, Complex.re_ofReal_mul, Complex.im_ofReal_mul]
    --> ⊢ rexp (-q * ((y.re + b / (q + b) * x.re) * (y.re + b / (q + b) * x.re) + (y.im + b / (q + b) * x.im) * (y.im + b / (q + b) * x.im)) + -b * ((y.re + b / (q + b) * x.re - x.re) * (y.re + b / (q + b) * x.re - x.re) + (y.im + b / (q + b) * x.im - x.im) * (y.im + b / (q + b) * x.im - x.im))) = rexp (-(q * b / (q + b)) * (x.re * x.re + x.im * x.im) + -(q + b) * (y.re * y.re + y.im * y.im))
    congr 1; field_simp; /-> ⊢ -(q * ((y.re * (q + b) + b * x.re) ^ 2 + ((q + b) * y.im + b * x.im) ^ 2)) + -(b * ((y.re * (q + b) + b * x.re - (q + b) * x.re) ^ 2 + ((q + b) * y.im + b * x.im - (q + b) * x.im) ^ 2)) = (q + b) * (-(q * b * (x.re ^ 2 + x.im ^ 2)) + -((q + b) ^ 2 * (y.re ^ 2 + y.im ^ 2))) -/ ring
  generalize b/(q+b) = l at *
  --> l : ℝ;  e : ∀ (y : ℂ), rexp (-q * ‖y + ↑l * x‖ ^ 2) * rexp (-b * ‖y + ↑l * x - x‖ ^ 2) = …
  --> ⊢ ∫ (x_1 : ℂ), cg c d q (x_1 + ↑l * x) * ↑(rexp (-b * ‖x_1 + ↑l * x - x‖ ^ 2)) ∂volume = ∑ t ∈ range (min c d + 1), ↑(↑(c.choose t) * ↑(d.choose t) * l ^ (c - t + (d - t)) * tm t (q + b)) * …
  trans ∫ y, ∑ t ∈ range (c+1), ∑ s ∈ range (d+1), (c.choose t * d.choose s * l^(c-t+(d-s)) * cg (c-t) (d-s) (q*b/(q+b)) x) * cg t s (q+b) y
  --> ⊢ … = ∫ (y : ℂ), ∑ t ∈ range (c + 1), ∑ s ∈ range (d + 1), ↑(c.choose t) * ↑(d.choose s) * ↑l ^ (c - t + (d - s)) * cg (c - t) (d - s) (q * b / (q + b)) x * cg t s (q + b) y
  · congr 1; ext y
    --> y : ℂ  ⊢ cg c d q (y + ↑l * x) * ↑(rexp (-b * ‖y + ↑l * x - x‖ ^ 2)) = …
    rw [cg, mul_assoc, ← Complex.ofReal_mul, e, map_add, add_pow, add_pow, sum_mul_sum]
    --> ⊢ (∑ i ∈ range (c + 1), ∑ j ∈ range (d + 1), y ^ i * (↑l * x) ^ (c - i) * ↑(c.choose i) * ((starRingEnd ℂ) y ^ j * (starRingEnd ℂ) (↑l * x) ^ (d - j) * ↑(d.choose j))) * ↑(rexp (-(q * b / (q + b)) * ‖x‖ ^ 2) * rexp (-(q + b) * ‖y‖ ^ 2)) = …
    simp only [sum_mul]
    --> ⊢ ∑ x_1 ∈ range (c + 1), ∑ i ∈ range (d + 1), y ^ x_1 * (↑l * x) ^ (c - x_1) * ↑(c.choose x_1) * ((starRingEnd ℂ) y ^ i * (starRingEnd ℂ) (↑l * x) ^ (d - i) * ↑(d.choose i)) * … = …
    refine sum_congr rfl fun t _ => sum_congr rfl fun s _ => ?_
    --> t : ℕ;  x✝¹ : t ∈ range (c + 1);  s : ℕ;  x✝ : s ∈ range (d + 1)
    --> ⊢ y ^ t * (↑l * x) ^ (c - t) * ↑(c.choose t) * ((starRingEnd ℂ) y ^ s * (starRingEnd ℂ) (↑l * x) ^ (d - s) * ↑(d.choose s)) * … = …
    simp only [cg, map_mul, Complex.conj_ofReal, Complex.ofReal_mul]; /-> ⊢ … * ((starRingEnd ℂ) y ^ s * (↑l * (starRingEnd ℂ) x) ^ (d - s) * ↑(d.choose s)) * (↑(rexp (-(q * b / (q + b)) * ‖x‖ ^ 2)) * ↑(rexp (-(q + b) * ‖y‖ ^ 2))) = … * (x ^ (c - t) * (starRingEnd ℂ) x ^ (d - s) * ↑(rexp (-(q * b / (q + b)) * ‖x‖ ^ 2))) * (y ^ t * (starRingEnd ℂ) y ^ s * ↑(rexp (-(q + b) * ‖y‖ ^ 2))) -/ ring
  --> ⊢ ∫ (y : ℂ), ∑ t ∈ range (c + 1), ∑ s ∈ range (d + 1), ↑(c.choose t) * ↑(d.choose s) * ↑l ^ (c - t + (d - s)) * cg (c - t) (d - s) (q * b / (q + b)) x * cg t s (q + b) y = …
  rw [integral_finsetSum _ fun _ _ => integrable_finsetSum _ fun _ _ => (icg h _ _).const_mul _]
  --> ⊢ ∑ i ∈ range (c + 1), ∫ (a : ℂ), ∑ i_1 ∈ range (d + 1), ↑(c.choose i) * ↑(d.choose i_1) * ↑l ^ (c - i + (d - i_1)) * cg (c - i) (d - i_1) (q * b / (q + b)) x * cg i i_1 (q + b) a = …
  simp only [fun (t : ℕ) (f : ℕ → ℂ) => integral_finsetSum (range (d+1)) fun s _ => (icg h t s).const_mul (f s), integral_const_mul, cg_int h, mul_ite, mul_zero, sum_ite_eq', ← sum_filter]
  --> ⊢ ∑ a ∈ range (c + 1) with a ∈ range (d + 1), ↑(c.choose a) * ↑(d.choose a) * ↑l ^ (c - a + (d - a)) * cg (c - a) (d - a) (q * b / (q + b)) x * ↑(tm a (q + b)) = …
  exact sum_congr (by ext; simp) fun _ _ => by push_cast; /-> x✝ : x✝¹ ∈ range (min c d + 1)  ⊢ ↑(c.choose x✝¹) * ↑(d.choose x✝¹) * ↑l ^ (c - x✝¹ + (d - x✝¹)) * cg (c - x✝¹) (d - x✝¹) (q * b / (q + b)) x * ↑(tm x✝¹ (q + b)) = ↑(c.choose x✝¹) * ↑(d.choose x✝¹) * ↑l ^ (c - x✝¹ + (d - x✝¹)) * ↑(tm x✝¹ (q + b)) * cg (c - x✝¹) (d - x✝¹) (q * b / (q + b)) x -/ ring

lemma cg_mul (a b c d p q w) : cg a b p w * cg c d q w = cg (a+c) (b+d) (p+q) w := by
  simp only [cg, neg_add, add_mul, exp_add, Complex.ofReal_mul]; ring

lemma t2 {p q b : ℝ} (hp : 0 < p) (hq : 0 < q) (hb : 0 ≤ b) (m n : ℤ) (k l : ℕ) :
    ∫ x, cg (m.toNat+k) ((-m).toNat+k) p x * ∫ y, cg (n.toNat+l) ((-n).toNat+l) q y * (exp (-b*‖y-x‖^2) : ℝ) =
    if m+n = 0 then (tint b m.natAbs p k q l : ℂ) else 0 := by
  have h : 0 < q+b := by positivity
  have hc : 0 < p + q*b/(q+b) := by positivity
  simp only [t1 h, mul_sum, mul_left_comm (cg _ _ _ _), cg_mul]
  --> ⊢ ∫ (x : ℂ), ∑ x_1 ∈ range (min (n.toNat + l) ((-n).toNat + l) + 1), ↑(↑((n.toNat + l).choose x_1) * ↑(((-n).toNat + l).choose x_1) * (b / (q + b)) ^ (n.toNat + l - x_1 + ((-n).toNat + l - x_1)) * tm x_1 (q + b)) * cg (m.toNat + k + (n.toNat + l - x_1)) ((-m).toNat + k + ((-n).toNat + l - x_1)) (p + q * b / (q + b)) x = …
  rw [integral_finsetSum _ fun _ _ => (icg hc _ _).const_mul _, show min (n.toNat+l) ((-n).toNat+l) = l by omega]
  --> ⊢ ∑ i ∈ range (l + 1), ∫ (a : ℂ), ↑(↑((n.toNat + l).choose i) * ↑(((-n).toNat + l).choose i) * (b / (q + b)) ^ (n.toNat + l - i + ((-n).toNat + l - i)) * tm i (q + b)) * cg (m.toNat + k + (n.toNat + l - i)) ((-m).toNat + k + ((-n).toNat + l - i)) (p + q * b / (q + b)) a = …
  simp only [integral_const_mul, cg_int hc]
  --> ⊢ (∑ x ∈ range (l + 1), ↑(↑((n.toNat + l).choose x) * ↑(((-n).toNat + l).choose x) * (b / (q + b)) ^ (n.toNat + l - x + ((-n).toNat + l - x)) * tm x (q + b)) * if (-m).toNat + k + ((-n).toNat + l - x) = m.toNat + k + (n.toNat + l - x) then ↑(tm (m.toNat + k + (n.toNat + l - x)) (p + q * b / (q + b))) else 0) = …
  split_ifs with e
  --> e : m + n = 0  ⊢ … = ↑(tint b m.natAbs p k q l)
  · rw [tint, Complex.ofReal_sum]
    --> ⊢ … = ∑ i ∈ range (l + 1), ↑(↑(l.choose i) * ↑((m.natAbs + l).choose i) * (b / (q + b)) ^ (m.natAbs + 2 * (l - i)) * tm i (q + b) * tm (m.natAbs + k + (l - i)) (p + q * b / (q + b)))
    refine sum_congr rfl fun t ht => ?_
    --> t : ℕ;  ht : t ∈ range (l + 1)  ⊢ (long)
    have := mem_range.1 ht
    --> this : t < l + 1  ⊢ (long)
    rw [if_pos (by omega), ← Complex.ofReal_mul]
    --> ⊢ ↑(↑((n.toNat + l).choose t) * ↑(((-n).toNat + l).choose t) * (b / (q + b)) ^ (n.toNat + l - t + ((-n).toNat + l - t)) * tm t (q + b) * tm (m.toNat + k + (n.toNat + l - t)) (p + q * b / (q + b))) = ↑(↑(l.choose t) * ↑((m.natAbs + l).choose t) * (b / (q + b)) ^ (m.natAbs + 2 * (l - t)) * tm t (q + b) * tm (m.natAbs + k + (l - t)) (p + q * b / (q + b)))
    congr 2
    --> ⊢ ↑((n.toNat + l).choose t) * ↑(((-n).toNat + l).choose t) * (b / (q + b)) ^ (n.toNat + l - t + ((-n).toNat + l - t)) * tm t (q + b) = ↑(l.choose t) * ↑((m.natAbs + l).choose t) * (b / (q + b)) ^ (m.natAbs + 2 * (l - t)) * tm t (q + b)
    · congr 2
      --> ⊢ ↑((n.toNat + l).choose t) * ↑(((-n).toNat + l).choose t) = ↑(l.choose t) * ↑((m.natAbs + l).choose t)
      · rcases le_total 0 n with g|g
        --> g : 0 ≤ n
        · rw [mul_comm]; /-> ⊢ ↑(((-n).toNat + l).choose t) * ↑((n.toNat + l).choose t) = ↑(l.choose t) * ↑((m.natAbs + l).choose t) -/ congr 3 <;> omega
        --> g : n ≤ 0
        · congr 3 <;> omega
      --> ⊢ (b / (q + b)) ^ (n.toNat + l - t + ((-n).toNat + l - t)) = (b / (q + b)) ^ (m.natAbs + 2 * (l - t))
      · congr 1; /-> ⊢ n.toNat + l - t + ((-n).toNat + l - t) = m.natAbs + 2 * (l - t) -/ omega
    --> ⊢ tm (m.toNat + k + (n.toNat + l - t)) (p + q * b / (q + b)) = tm (m.natAbs + k + (l - t)) (p + q * b / (q + b))
    · congr 1; /-> ⊢ m.toNat + k + (n.toNat + l - t) = m.natAbs + k + (l - t) -/ omega
  --> e : ¬m + n = 0
  --> ⊢ (∑ x ∈ range (l + 1), ↑(↑((n.toNat + l).choose x) * ↑(((-n).toNat + l).choose x) * (b / (q + b)) ^ (n.toNat + l - x + ((-n).toNat + l - x)) * tm x (q + b)) * if (-m).toNat + k + ((-n).toNat + l - x) = m.toNat + k + (n.toNat + l - x) then ↑(tm (m.toNat + k + (n.toNat + l - x)) (p + q * b / (q + b))) else 0) = 0
  · exact sum_eq_zero fun t ht => by have := mem_range.1 ht; /-> t : ℕ;  ht : t ∈ range (l + 1);  this : t < l + 1  ⊢ (↑(↑((n.toNat + l).choose t) * ↑(((-n).toNat + l).choose t) * (b / (q + b)) ^ (n.toNat + l - t + ((-n).toNat + l - t)) * tm t (q + b)) * if (-m).toNat + k + ((-n).toNat + l - t) = m.toNat + k + (n.toNat + l - t) then ↑(tm (m.toNat + k + (n.toNat + l - t)) (p + q * b / (q + b))) else 0) = 0 -/ rw [if_neg (by omega), mul_zero]

def ww (x : Space) : ℂ := ⟨x 0, x 1⟩
def ax (z : ℝ) : Space := !₂[0,0,z]
def rs (x : Space) : ℝ := x 0^2 + x 1^2
lemma ww_sq (x) : ‖ww x‖^2 = rs x := by rw [Complex.sq_norm]; simp [ww, rs, sq]
lemma ww_conj (x) : ww x * conj (ww x) = rs x := by rw [Complex.mul_conj', ← ww_sq]; simp
lemma nsq (x : Space) (z) : ‖x - ax z‖^2 = rs x + (x 2 - z)^2 := by
  simp [EuclideanSpace.norm_sq_eq, Fin.sum_univ_three, ax, rs]
lemma sep (f : ℂ → ℂ) (g : ℝ → ℝ) : ∫ x : Space, f (ww x) * g (x 2) = (∫ w, f w) * (∫ z, g z : ℝ) := …  -- left out, as it's proved elsewhere

def W (m : ℤ) (x : Space) : ℂ := ww x ^ m.toNat * conj (ww x) ^ (-m).toNat
def cloud (p P : ℝ) (k n : ℕ) (x : Space) : ℝ := rs x^k * (x 2-P)^n * exp (-p*‖x - ax P‖^2)
lemma Wcloud (m p P k n x) : W m x * cloud p P k n x = cg (m.toNat+k) ((-m).toNat+k) p (ww x) * ((x 2-P)^n * exp (-p*(x 2-P)^2) : ℝ) := by
  simp only [W, cloud, cg, nsq, ww_sq, mul_add, exp_add, Complex.ofReal_mul, Complex.ofReal_pow, ← ww_conj]; /-> ⊢ ww x ^ m.toNat * (starRingEnd ℂ) (ww x) ^ (-m).toNat * ((ww x * (starRingEnd ℂ) (ww x)) ^ k * ↑(x.ofLp 2 - P) ^ n * (↑(rexp (-p * rs x)) * ↑(rexp (-p * (x.ofLp 2 - P) ^ 2)))) = ww x ^ (m.toNat + k) * (starRingEnd ℂ) (ww x) ^ ((-m).toNat + k) * ↑(rexp (-p * rs x)) * (↑(x.ofLp 2 - P) ^ n * ↑(rexp (-p * (x.ofLp 2 - P) ^ 2))) -/ ring

lemma cloud1 {p c : ℝ} (h : 0 < p+c) (m P k n C) : ∫ x, W m x * (cloud p P k n x * exp (-c*‖x - ax C‖^2) : ℝ) =
    if m = 0 then (gint p P k n c C : ℂ) else 0 := by
  trans ∫ x : Space, cg (m.toNat+k) ((-m).toNat+k) (p+c) (ww x) * ((x 2-P)^n * exp (-p*(x 2-P)^2) * exp (-c*(x 2-C)^2) : ℝ)
  --> ⊢ … = ∫ (x : Space), cg (m.toNat + k) ((-m).toNat + k) (p + c) (ww x) * ↑((x.ofLp 2 - P) ^ n * rexp (-p * (x.ofLp 2 - P) ^ 2) * rexp (-c * (x.ofLp 2 - C) ^ 2))
  · congr 1; ext x
    --> x : Space
    --> ⊢ W m x * ↑(cloud p P k n x * rexp (-c * ‖x - ax C‖ ^ 2)) = cg (m.toNat + k) ((-m).toNat + k) (p + c) (ww x) * ↑((x.ofLp 2 - P) ^ n * rexp (-p * (x.ofLp 2 - P) ^ 2) * rexp (-c * (x.ofLp 2 - C) ^ 2))
    rw [Complex.ofReal_mul, ← mul_assoc, Wcloud]
    --> ⊢ cg (m.toNat + k) ((-m).toNat + k) p (ww x) * ↑((x.ofLp 2 - P) ^ n * rexp (-p * (x.ofLp 2 - P) ^ 2)) * ↑(rexp (-c * ‖x - ax C‖ ^ 2)) = …
    simp only [cg, nsq, ww_sq, neg_add, add_mul, mul_add, exp_add, Complex.ofReal_mul]; ring
  --> ⊢ ∫ (x : Space), cg (m.toNat + k) ((-m).toNat + k) (p + c) (ww x) * ↑((x.ofLp 2 - P) ^ n * rexp (-p * (x.ofLp 2 - P) ^ 2) * rexp (-c * (x.ofLp 2 - C) ^ 2)) = …
  rw [sep _ fun z => (z-P)^n * exp (-p*(z-P)^2) * exp (-c*(z-C)^2), z1 h, cg_int h]
  --> ⊢ (if (-m).toNat + k = m.toNat + k then ↑(tm (m.toNat + k) (p + c)) else 0) * ↑(rexp (-(p * c / (p + c)) * (P - C) ^ 2) * (√(π / (p + c)) * mom n (c * (C - P) / (p + c)) (p + c))) = …
  by_cases e : m = 0
  --> e : m = 0
  · simp [e, gint, mul_assoc]
  --> e : ¬m = 0
  · rw [if_neg (by omega), if_neg e, zero_mul]

lemma cloud2 {p q b : ℝ} (hp : 0 < p) (hq : 0 < q) (hb : 0 ≤ b) (m n P Q k l i j) :
    ∫ x, W m x * cloud p P k i x * ∫ y, W n y * cloud q Q l j y * (exp (-b*‖x-y‖^2) : ℝ) =
    if m+n = 0 then ((zpre b p P q Q * tint b m.natAbs p k q l * zint b p P i q Q j : ℝ) : ℂ) else 0 := by
  have e (x : Space) : ∫ y, W n y * cloud q Q l j y * (exp (-b*‖x-y‖^2) : ℝ) =
      (∫ y, cg (n.toNat+l) ((-n).toNat+l) q y * (exp (-b*‖y-ww x‖^2) : ℝ)) * (∫ y : ℝ, (y-Q)^j * exp (-q*(y-Q)^2) * exp (-b*(y-x 2)^2) : ℝ) := by
    rw [← sep]; congr 1; ext y
    --> y : Space
    --> ⊢ … = cg (n.toNat + l) ((-n).toNat + l) q (ww y) * ↑(rexp (-b * ‖ww y - ww x‖ ^ 2)) * ↑((y.ofLp 2 - Q) ^ j * rexp (-q * (y.ofLp 2 - Q) ^ 2) * rexp (-b * (y.ofLp 2 - x.ofLp 2) ^ 2))
    have : ‖x-y‖^2 = ‖ww y - ww x‖^2 + (y 2 - x 2)^2 := by
      rw [Complex.sq_norm]; simp [EuclideanSpace.norm_sq_eq, Fin.sum_univ_three, ww, Complex.normSq_apply]; /-> ⊢ (x.ofLp 0 - y.ofLp 0) ^ 2 + (x.ofLp 1 - y.ofLp 1) ^ 2 + (x.ofLp 2 - y.ofLp 2) ^ 2 = (y.ofLp 0 - x.ofLp 0) * (y.ofLp 0 - x.ofLp 0) + (y.ofLp 1 - x.ofLp 1) * (y.ofLp 1 - x.ofLp 1) + (y.ofLp 2 - x.ofLp 2) ^ 2 -/ ring
    simp only [Wcloud, this, mul_add, exp_add, Complex.ofReal_mul]; /-> ⊢ … * (↑((y.ofLp 2 - Q) ^ j) * ↑(rexp (-q * (y.ofLp 2 - Q) ^ 2))) * (↑(rexp (-b * ‖ww y - ww x‖ ^ 2)) * ↑(rexp (-b * (y.ofLp 2 - x.ofLp 2) ^ 2))) = cg (n.toNat + l) ((-n).toNat + l) q (ww y) * ↑(rexp (-b * ‖ww y - ww x‖ ^ 2)) * (↑((y.ofLp 2 - Q) ^ j) * ↑(rexp (-q * (y.ofLp 2 - Q) ^ 2)) * ↑(rexp (-b * (y.ofLp 2 - x.ofLp 2) ^ 2))) -/ ring
  have := congrArg₂ (fun (a : ℂ) (b : ℝ) => a*b) (t2 hp hq hb m n k l) (z2 hp hq hb P Q i j)
  --> this : (∫ (x : ℂ), cg (m.toNat + k) ((-m).toNat + k) p x * ∫ (y : ℂ), cg (n.toNat + l) ((-n).toNat + l) q y * ↑(rexp (-b * ‖y - x‖ ^ 2))) * ↑(∫ (x : ℝ), (x - P) ^ i * rexp (-p * (x - P) ^ 2) * ∫ (y : ℝ), (y - Q) ^ j * rexp (-q * (y - Q) ^ 2) * rexp (-b * (y - x) ^ 2)) = (if m + n = 0 then ↑(tint b m.natAbs p k q l) else 0) * ↑(zpre b p P q Q * zint b p P i q Q j)
  simp only [← sep _ _] at this
  --> this : ∫ (x : Space), (cg (m.toNat + k) ((-m).toNat + k) p (ww x) * ∫ (y : ℂ), … * ↑(rexp (-b * ‖y - ww x‖ ^ 2))) * ↑((x.ofLp 2 - P) ^ i * rexp (-p * (x.ofLp 2 - P) ^ 2) * ∫ (y : ℝ), … * rexp (-b * (y - x.ofLp 2) ^ 2)) = …
  convert this using 1
  --> ⊢ … = ∫ (x : Space), (cg (m.toNat + k) ((-m).toNat + k) p (ww x) * ∫ (y : ℂ), cg (n.toNat + l) ((-n).toNat + l) q y * ↑(rexp (-b * ‖y - ww x‖ ^ 2))) * ↑((x.ofLp 2 - P) ^ i * rexp (-p * (x.ofLp 2 - P) ^ 2) * ∫ (y : ℝ), (y - Q) ^ j * rexp (-q * (y - Q) ^ 2) * rexp (-b * (y - x.ofLp 2) ^ 2))
  · congr 1; ext x; rw [e, Wcloud]; simp only [Complex.ofReal_mul]; /-> x : Space  ⊢ … * (↑((x.ofLp 2 - P) ^ i) * ↑(rexp (-p * (x.ofLp 2 - P) ^ 2))) * ((∫ (y : ℂ), …) * ↑(∫ (y : ℝ), …)) = (cg (m.toNat + k) ((-m).toNat + k) p (ww x) * ∫ (y : ℂ), cg (n.toNat + l) ((-n).toNat + l) q y * ↑(rexp (-b * ‖y - ww x‖ ^ 2))) * (↑((x.ofLp 2 - P) ^ i) * ↑(rexp (-p * (x.ofLp 2 - P) ^ 2)) * ↑(∫ (y : ℝ), (y - Q) ^ j * rexp (-q * (y - Q) ^ 2) * rexp (-b * (y - x.ofLp 2) ^ 2))) -/ ring
  --> ⊢ (if m + n = 0 then … else 0) = (if m + n = 0 then ↑(tint b m.natAbs p k q l) else 0) * ↑(zpre b p P q Q * zint b p P i q Q j)
  · split_ifs <;> push_cast <;> ring

lemma W_neg (m x) : W (-m) x = conj (W m x) := by simp [W, mul_comm]
lemma W_mul (m n x) : W m x * W n x = W (m+n) x * (rs x ^ ((m.natAbs + n.natAbs - (m+n).natAbs)/2) : ℝ) := by
  generalize h : (m.natAbs + n.natAbs - (m+n).natAbs)/2 = k
  --> k : ℕ;  h : (m.natAbs + n.natAbs - (m + n).natAbs) / 2 = k
  --> ⊢ W m x * W n x = W (m + n) x * ↑(rs x ^ k)
  trans ww x ^ (m.toNat+n.toNat) * conj (ww x) ^ ((-m).toNat + (-n).toNat)
  --> ⊢ W m x * W n x = ww x ^ (m.toNat + n.toNat) * (starRingEnd ℂ) (ww x) ^ ((-m).toNat + (-n).toNat)
  · unfold W; /-> ⊢ ww x ^ m.toNat * (starRingEnd ℂ) (ww x) ^ (-m).toNat * (ww x ^ n.toNat * (starRingEnd ℂ) (ww x) ^ (-n).toNat) = … -/ ring
  --> ⊢ ww x ^ (m.toNat + n.toNat) * (starRingEnd ℂ) (ww x) ^ ((-m).toNat + (-n).toNat) = W (m + n) x * ↑(rs x ^ k)
  rw [show m.toNat+n.toNat = (m+n).toNat+k by omega, show (-m).toNat+(-n).toNat = (-(m+n)).toNat+k by omega, Complex.ofReal_pow, ← ww_conj, W]; /-> ⊢ ww x ^ ((m + n).toNat + k) * (starRingEnd ℂ) (ww x) ^ ((-(m + n)).toNat + k) = ww x ^ (m + n).toNat * (starRingEnd ℂ) (ww x) ^ (-(m + n)).toNat * (ww x * (starRingEnd ℂ) (ww x)) ^ k -/ ring
def Wr (m : ℤ) (x : Space) := (W m x).re
def Wi (m : ℤ) (x : Space) := (W m x).im
lemma W_ind (P : (Space → ℂ) → Prop) (h0 : P fun _ => 1) (h1 : ∀ f, P f → P fun x => f x * ww x)
    (h2 : ∀ f, P f → P fun x => conj (f x)) (m) : P (W m) := by
  have h (n : ℕ) : P (W n) := by
    induction n with
    --> ⊢ P (W ↑0)
    | zero => unfold W; /-> ⊢ P fun x => ww x ^ (↑0).toNat * (starRingEnd ℂ) (ww x) ^ (-↑0).toNat -/ simpa
    --> ih : P (W ↑n)  ⊢ P (W ↑(n + 1))
    | succ n ih => convert h1 _ ih using 1; ext x; simp only [W, Int.toNat_natCast, Int.toNat_neg_natCast]; /-> x : Space  ⊢ ww x ^ (n + 1) * (starRingEnd ℂ) (ww x) ^ 0 = ww x ^ n * (starRingEnd ℂ) (ww x) ^ 0 * ww x -/ ring
  obtain ⟨n, rfl|rfl⟩ := Int.eq_nat_or_neg m
  --> n : ℕ  ⊢ P (W ↑n)
  · exact h n
  --> n : ℕ  ⊢ P (W (-↑n))
  · simpa only [← W_neg] using h2 _ (h n)
lemma W_temp (m) : Tempered (Wr m) ∧ Tempered (Wi m) := by
  apply W_ind fun f => (Tempered fun x => (f x).re) ∧ Tempered fun x => (f x).im
  --> ⊢ (Tempered fun x => ((fun x => 1) x).re) ∧ Tempered fun x => ((fun x => 1) x).im
  · constructor <;> fun_prop
  --> ⊢ ∀ (f : Space → ℂ), ((Tempered fun x => (f x).re) ∧ Tempered fun x => (f x).im) → (Tempered fun x => ((fun x => f x * ww x) x).re) ∧ Tempered fun x => ((fun x => f x * ww x) x).im
  · rintro f ⟨a, b⟩; simp only [Complex.mul_re, Complex.mul_im, ww]
    --> f : Space → ℂ;  a : Tempered fun x => (f x).re;  b : Tempered fun x => (f x).im
    --> ⊢ (Tempered fun x => (f x).re * x.ofLp 0 - (f x).im * x.ofLp 1) ∧ Tempered fun x => (f x).re * x.ofLp 1 + (f x).im * x.ofLp 0
    exact ⟨(a.mul (by fun_prop)).sub (b.mul (by fun_prop)), (a.mul (by fun_prop)).add (b.mul (by fun_prop))⟩
  --> ⊢ ∀ (f : Space → ℂ), ((Tempered fun x => (f x).re) ∧ Tempered fun x => (f x).im) → (Tempered fun x => ((fun x => (starRingEnd ℂ) (f x)) x).re) ∧ Tempered fun x => ((fun x => (starRingEnd ℂ) (f x)) x).im
  · rintro f ⟨a, b⟩; /-> f : Space → ℂ;  a : Tempered fun x => (f x).re;  b : Tempered fun x => (f x).im -/ exact ⟨a, b.neg⟩
@[fun_prop] lemma Wr_t (m) : Tempered (Wr m) := (W_temp m).1
@[fun_prop] lemma Wi_t (m) : Tempered (Wi m) := (W_temp m).2
@[fun_prop] lemma rs_t : Tempered rs := by unfold rs; fun_prop
@[fun_prop] lemma cloud_t {p} (h : 0 < p) (P k n) : Trial (cloud p P k n) := by unfold cloud; /-> ⊢ Trial fun x => rs x ^ k * (x.ofLp 2 - P) ^ n * rexp (-p * ‖x - ax P‖ ^ 2) -/ fun_prop (disch := positivity)
def H (m : ℤ) (x : Space) := Wr m x + Wi m x
@[fun_prop] lemma H_t (m) : Tempered (H m) := by unfold H; /-> ⊢ Tempered fun x => Wr m x + Wi m x -/ fun_prop

lemma iW (m) {f : Space → ℝ} (h : Trial f) : Integrable fun x => W m x * f x := by
  rw [← Integrable.re_im_iff]
  --> ⊢ Integrable (fun x => RCLike.re (W m x * ↑(f x))) volume ∧ Integrable (fun x => RCLike.im (W m x * ↑(f x))) volume
  simp only [RCLike.re_to_complex, RCLike.im_to_complex, Complex.re_mul_ofReal, Complex.im_mul_ofReal]
  --> ⊢ Integrable (fun x => (W m x).re * f x) volume ∧ Integrable (fun x => (W m x).im * f x) volume
  change (Integrable fun x => Wr m x * f x) ∧ Integrable fun x => Wi m x * f x
  constructor <;> fun_prop

lemma cH (m : ℤ) (x : Space) : (H m x : ℂ) = (1-Complex.I)/2 * W m x + (1+Complex.I)/2 * W (-m) x := by
  rw [W_neg]; /-> ⊢ ↑(H m x) = (1 - Complex.I) / 2 * W m x + (1 + Complex.I) / 2 * (starRingEnd ℂ) (W m x) -/ apply Complex.ext <;> simp [H, Wr, Wi] <;> ring
lemma HH (m n x) : H m x * H n x = (W m x * W (-n) x).re + (W m x * W n x).im := by
  simp [W_neg, H, Wr, Wi]; /-> ⊢ ((W m x).re + (W m x).im) * ((W n x).re + (W n x).im) = (W m x).re * (W n x).re + (W m x).im * (W n x).im + ((W m x).re * (W n x).im + (W m x).im * (W n x).re) -/ ring

lemma Hcloud {p c : ℝ} (hp : 0 < p) (hc : 0 ≤ c) (m n P k t C) :
    ∫ x, H m x * H n x * (cloud p P k t x * exp (-c*‖x - ax C‖^2)) = if m = n then gint p P (m.natAbs+k) t c C else 0 := by
  have e (n : ℤ) : let F := fun x => W m x * W n x * (cloud p P k t x * exp (-c*‖x - ax C‖^2) : ℝ)
      Integrable F ∧ ∫ x, F x = ((if m+n = 0 then gint p P (m.natAbs+k) t c C else 0 : ℝ) : ℂ) := by
    intro F
    --> F : Space → ℂ
    --> ⊢ Integrable F volume ∧ ∫ (x : Space), F x = ↑(if m + n = 0 then gint p P (m.natAbs + k) t c C else 0)
    have : F = fun x => W (m+n) x * (cloud p P ((m.natAbs + n.natAbs - (m+n).natAbs)/2+k) t x * exp (-c*‖x - ax C‖^2) : ℝ) := by
      ext x; simp only [F, W_mul, cloud, pow_add, Complex.ofReal_mul]; /-> x : Space  ⊢ W (m + n) x * ↑(rs x ^ (… / 2)) * (↑(rs x ^ k) * ↑((x.ofLp 2 - P) ^ t) * ↑(rexp (-p * ‖x - ax P‖ ^ 2)) * ↑(rexp (-c * ‖x - ax C‖ ^ 2))) = W (m + n) x * (↑(rs x ^ ((m.natAbs + n.natAbs - (m + n).natAbs) / 2)) * ↑(rs x ^ k) * ↑((x.ofLp 2 - P) ^ t) * ↑(rexp (-p * ‖x - ax P‖ ^ 2)) * ↑(rexp (-c * ‖x - ax C‖ ^ 2))) -/ ring
    rw [this]
    --> ⊢ Integrable (fun x => W (m + n) x * ↑(cloud p P ((m.natAbs + n.natAbs - (m + n).natAbs) / 2 + k) t x * rexp (-c * ‖x - ax C‖ ^ 2))) volume ∧ ∫ (x : Space), (fun x => W (m + n) x * ↑(cloud p P ((m.natAbs + n.natAbs - (m + n).natAbs) / 2 + k) t x * rexp (-c * ‖x - ax C‖ ^ 2))) x = …
    refine ⟨iW _ ((cloud_t hp _ _ _).mul_tempered (by fun_prop (disch := positivity))), ?_⟩
    --> ⊢ ∫ (x : Space), (fun x => W (m + n) x * ↑(cloud p P ((m.natAbs + n.natAbs - (m + n).natAbs) / 2 + k) t x * rexp (-c * ‖x - ax C‖ ^ 2))) x = ↑(if m + n = 0 then gint p P (m.natAbs + k) t c C else 0)
    rw [cloud1 (by positivity)]; split_ifs
    --> h✝ : m + n = 0
    --> ⊢ ↑(gint p P ((m.natAbs + n.natAbs - (m + n).natAbs) / 2 + k) t c C) = ↑(gint p P (m.natAbs + k) t c C)
    · congr 3; /-> ⊢ (m.natAbs + n.natAbs - (m + n).natAbs) / 2 = m.natAbs -/ omega
    --> h✝ : ¬m + n = 0  ⊢ 0 = ↑0
    · rfl
  have := integral_add (e (-n)).1.re (e n).1.im
  --> this : ∫ (a : Space), RCLike.re (W m a * W (-n) a * ↑(cloud p P k t a * rexp (-c * ‖a - ax C‖ ^ 2))) + RCLike.im (W m a * W n a * ↑(cloud p P k t a * rexp (-c * ‖a - ax C‖ ^ 2))) = (∫ (a : Space), RCLike.re (W m a * W (-n) a * ↑(cloud p P k t a * rexp (-c * ‖a - ax C‖ ^ 2)))) + ∫ (a : Space), RCLike.im (W m a * W n a * ↑(cloud p P k t a * rexp (-c * ‖a - ax C‖ ^ 2)))
  rw [integral_re (e _).1, integral_im (e _).1, (e _).2, (e _).2] at this
  --> this : … = RCLike.re ↑(if m + -n = 0 then gint p P (m.natAbs + k) t c C else 0) + RCLike.im ↑(if m + n = 0 then gint p P (m.natAbs + k) t c C else 0)
  simpa only [RCLike.re_to_complex, RCLike.im_to_complex, Complex.re_mul_ofReal, Complex.im_mul_ofReal, Complex.ofReal_re, Complex.ofReal_im, add_zero, ← add_mul, ← HH, add_neg_eq_zero] using this

end NN
end
end

-- Module Lap
section
noncomputable section
namespace NN
open QM Finset Numerics Real ComplexConjugate
@[fun_prop] lemma rs_s : ContDiff ℝ (⊤ : ℕ∞) rs := by unfold rs; fun_prop
@[fun_prop] lemma cloud_s (a Z k j) : ContDiff ℝ (⊤ : ℕ∞) (cloud a Z k j) := by unfold cloud; /-> ⊢ ContDiff ℝ ↑⊤ fun x => rs x ^ k * (x.ofLp 2 - Z) ^ j * rexp (-a * ‖x - ax Z‖ ^ 2) -/ fun_prop
@[fun_prop] lemma cloud_d (a Z k j) : Differentiable ℝ (cloud a Z k j) := (cloud_s ..).differentiable (by simp)
def hp (σ c : ℂ) (n : ℕ) (x : Space) : ℝ := (c * (x 0 + σ * x 1)^n).re
lemma hp_s (σ c n) : ContDiff ℝ (⊤ : ℕ∞) (hp σ c n) := by
  change ContDiff ℝ _ fun x : Space => Complex.reCLM (c * (Complex.ofRealCLM (x 0) + σ * Complex.ofRealCLM (x 1))^n)
  --> ⊢ ContDiff ℝ ↑⊤ fun x => Complex.reCLM (c * (Complex.ofRealCLM (x.ofLp 0) + σ * Complex.ofRealCLM (x.ofLp 1)) ^ n)
  fun_prop
@[fun_prop] lemma hp_d (σ c n) : Differentiable ℝ (hp σ c n) := (hp_s ..).differentiable (by simp)
lemma hp_pd (σ c n) (v x : Space) : pd v (hp σ c n) x = hp σ (c * n * (v 0 + σ * v 1)) (n-1) x := by
  refine pd_of_line (hp_d _ _ _ _) ?_
  --> ⊢ HasDerivAt (fun t => hp σ c n (x + t • v)) (hp σ (c * ↑n * (↑(v.ofLp 0) + σ * ↑(v.ofLp 1))) (n - 1) x) 0
  have := (((((hasDerivAt_id' ((0:ℝ):ℂ)).mul_const (v 0 + σ * v 1)).const_add (x 0 + σ * x 1)).fun_pow n).const_mul c).real_of_complex
  --> this : HasDerivAt (fun x_1 => (c * (↑(x.ofLp 0) + σ * ↑(x.ofLp 1) + ↑x_1 * (↑(v.ofLp 0) + σ * ↑(v.ofLp 1))) ^ n).re) (c * (↑n * (↑(x.ofLp 0) + σ * ↑(x.ofLp 1) + ↑0 * (↑(v.ofLp 0) + σ * ↑(v.ofLp 1))) ^ (n - 1) * (1 * (↑(v.ofLp 0) + σ * ↑(v.ofLp 1))))).re 0
  refine (this.congr_deriv ?_).congr_of_eventuallyEq (.of_forall fun t => ?_) <;> unfold hp <;> apply congrArg Complex.re <;> simp only [PiLp.add_apply, PiLp.smul_apply, smul_eq_mul] <;> push_cast <;> ring
lemma cloud_pd (a Z k j i x) : pd (unit i) (cloud a Z k j) x =
    if i = 2 then j * cloud a Z k (j-1) x - 2*a*cloud a Z k (j+1) x else 2 * x i * (k * cloud a Z (k-1) j x - a * cloud a Z k j x) := by
  unfold cloud; simp only [nsq, rs]
  simp (disch := fun_prop) only [pd_mul, pd_pow, pd_exp, pd_add, pd_sub, pd_const, pd_coord]
  fin_cases i <;> simp <;> ring
lemma H_hp (m : ℤ) : ∃ σ : ℂ, σ^2 = -1 ∧ H m = hp σ (1-Complex.I) m.natAbs := by
  have e (z : ℂ) : z.re + z.im = ((1-Complex.I)*z).re := by simp
  obtain ⟨n, rfl|rfl⟩ := Int.eq_nat_or_neg m
  --> n : ℕ  ⊢ ∃ σ, σ ^ 2 = -1 ∧ H ↑n = hp σ (1 - Complex.I) (↑n).natAbs
  · refine ⟨Complex.I, by simp, funext fun x => (e _).trans ?_⟩
    --> x : Space  ⊢ ((1 - Complex.I) * W (↑n) x).re = hp Complex.I (1 - Complex.I) (↑n).natAbs x
    unfold hp; congr 2; /-> ⊢ W (↑n) x = (↑(x.ofLp 0) + Complex.I * ↑(x.ofLp 1)) ^ (↑n).natAbs -/ simp [W, ww, Complex.mk_eq_add_mul_I, mul_comm]
  --> n : ℕ  ⊢ ∃ σ, σ ^ 2 = -1 ∧ H (-↑n) = hp σ (1 - Complex.I) (-↑n).natAbs
  · refine ⟨-Complex.I, by simp, funext fun x => (e _).trans ?_⟩
    --> x : Space  ⊢ ((1 - Complex.I) * W (-↑n) x).re = hp (-Complex.I) (1 - Complex.I) (-↑n).natAbs x
    unfold hp; congr 2; /-> ⊢ W (-↑n) x = (↑(x.ofLp 0) + -Complex.I * ↑(x.ofLp 1)) ^ (-↑n).natAbs -/ simp [W, ww, Complex.mk_eq_add_mul_I, mul_comm]
lemma H_lap (m a Z k j x) : lap (fun x => H m x * cloud a Z k j x) x = H m x * (4*a^2 * cloud a Z (k+1) j x + 4*a^2 * cloud a Z k (j+2) x
    - a*(4*(m.natAbs+2*k+j)+6) * cloud a Z k j x + 4*k*(m.natAbs+k) * cloud a Z (k-1) j x + j*(j-1) * cloud a Z k (j-2) x) := by
  obtain ⟨σ, hσ, e⟩ := H_hp m
  --> σ : ℂ;  hσ : σ ^ 2 = -1;  e : H m = hp σ (1 - Complex.I) m.natAbs
  rw [e]; generalize 1-Complex.I = c; generalize m.natAbs = n
  --> c : ℂ;  n : ℕ
  --> ⊢ lap (fun x => hp σ c n x * cloud a Z k j x) x = hp σ c n x * (… - a * (4 * (↑n + 2 * ↑k + ↑j) + 6) * cloud a Z k j x + 4 * ↑k * (↑n + ↑k) * cloud a Z (k - 1) j x + …)
  have d (v) : pd v (fun x => hp σ c n x * cloud a Z k j x) = fun x => pd v (hp σ c n) x * cloud a Z k j x + hp σ c n x * pd v (cloud a Z k j) x :=
    funext fun x => pd_mul (by fun_prop) (by fun_prop)
  simp only [lap, Fin.sum_univ_three, d, hp_pd, cloud_pd, Fin.reduceEq, if_true, if_false]
  simp (disch := fun_prop) only [pd_mul, pd_add, pd_sub, pd_const, pd_coord, hp_pd, cloud_pd, Fin.reduceEq, if_true, if_false]
  have z (n) : hp σ 0 n x = 0 := by simp [hp]
  have h1 : hp σ (c*n*σ*(n-1:ℕ)*σ) (n-1-1) x = - hp σ (c*n*(n-1:ℕ)) (n-1-1) x := by
    rw [show c*n*σ*(n-1:ℕ)*σ = -(c*n*(n-1:ℕ)) by linear_combination c*n*(n-1:ℕ)*hσ]; /-> ⊢ hp σ (-(c * ↑n * ↑(n - 1))) (n - 1 - 1) x = -hp σ (c * ↑n * ↑(n - 1)) (n - 1 - 1) x -/ simp only [hp, neg_mul, Complex.neg_re]
  have h2 : x 0 * hp σ (c*n) (n-1) x + x 1 * hp σ (c*n*σ) (n-1) x = n * hp σ c n x := by
    simp only [hp, ← Complex.re_ofReal_mul, ← Complex.add_re]; congr 1
    --> ⊢ ↑(x.ofLp 0) * (c * ↑n * (↑(x.ofLp 0) + σ * ↑(x.ofLp 1)) ^ (n - 1)) + ↑(x.ofLp 1) * (c * ↑n * σ * (↑(x.ofLp 0) + σ * ↑(x.ofLp 1)) ^ (n - 1)) = ↑↑n * (c * (↑(x.ofLp 0) + σ * ↑(x.ofLp 1)) ^ n)
    cases n <;> simp; ring
  simp [unit, z, h1]
  linear_combination (norm := skip) 4 * (k * cloud a Z (k-1) j x - a * cloud a Z k j x) * h2
  simp only [cloud]
  generalize rexp _ = E
  --> E : ℝ  ⊢ (long)
  rcases k with _|_|k <;> rcases j with _|_|j <;> simp [rs] <;> ring
lemma H_green (m) {a} (ha : 0 < a) (Z k j) {V f h : Space → ℝ} (hV : Weight V) (hf : Trial f) (hh : Trial h)
    (e : ∀ x, -lap (fun x => H m x * cloud a Z k j x) x / 2 + V x * (H m x * cloud a Z k j x) = h x) :
    form₁ V (fun x => H m x * cloud a Z k j x) f = ∫ x, h x * f x := by
  have := cloud_t ha Z k j
  --> this : Trial (cloud a Z k j)
  refine green₁ [] hV (by fun_prop) hf (by fun_prop) (fun x _ => ?_) fun x _ => e x
  --> x : Space;  x✝ : x ∉ []  ⊢ ContDiffAt ℝ 2 (fun x => H m x * cloud a Z k j x) x
  obtain ⟨σ, -, e⟩ := H_hp m
  --> σ : ℂ;  e : H m = hp σ (1 - Complex.I) m.natAbs
  rw [e]; /-> ⊢ ContDiffAt ℝ 2 (fun x => hp σ (1 - Complex.I) m.natAbs x * cloud a Z k j x) x -/ exact (((hp_s _ _ _).mul (cloud_s _ _ _ _)).of_le (by norm_cast)).contDiffAt
end NN
end
end

-- Module Rad
def Rad.Facts : Prop :=
  (((Numerics.«rmesh» (0 : ℕ)) = (0 : ℝ)) ∧ (∀ «i» : ℕ, «i» < (Numerics.«nrm») → ((Numerics.«rmesh» «i») < (Numerics.«rmesh» («i» + (1 : ℕ)))))) ∧
  (∀ «r» : ℕ, «r» < (2 : ℕ) → (∀ «c» : ℕ, «c» < (2 : ℕ) → (((0 : ℝ) ≤ (Numerics.«glo» «r» («c» + (1 : ℕ)) (0 : ℕ) … (the rest restates the numerics in Lean)
section
noncomputable section
namespace NN
open QM Finset Numerics Real
def gs (r s : ℕ) (x : ℝ) : ℝ := ∑ i ∈ range (ng r s), gc r s i * exp (-ga r s i * x^2)
lemma ga_nn (r s i) : 0 ≤ ga r s i := abs_nonneg _
@[fun_prop] lemma gs_c (r s) : Continuous (gs r s) := by unfold gs; /-> ⊢ Continuous fun x => ∑ i ∈ range (ng r s), gc r s i * rexp (-ga r s i * x ^ 2) -/ fun_prop
@[fun_prop] lemma gs_t {E : Type} [NormedAddCommGroup E] [NormedSpace ℝ E] {f : E → ℝ} (h : Tempered f) (r s) : Tempered fun x => gs r s (f x) := by
  unfold gs; refine Tempered.sum _ fun i _ => ?_
  --> i : ℕ;  x✝ : i ∈ range (ng r s)  ⊢ Tempered fun x => gc r s i * rexp (-ga r s i * f x ^ 2)
  have := ga_nn r s i
  --> this : 0 ≤ ga r s i
  fun_prop (disch := positivity)
lemma gs_min (r0 r s c n) : Minorant r0 n (fun x => c * gs r s x) (gP r s c n) := by
  simp only [gs, mul_sum, ← mul_assoc]
  --> ⊢ Minorant r0 n (fun x => ∑ x_1 ∈ range (ng r s), c * gc r s x_1 * rexp (-ga r s x_1 * x ^ 2)) (gP r s c n)
  refine Minorant.sum fun j _ => ?_
  --> j : ℕ;  x✝ : j < ng r s
  --> ⊢ Minorant r0 n (fun x => c * gc r s j * rexp (-ga r s j * x ^ 2)) fun r_1 R k => if ga r s j = 0 then if k = 0 then c * gc r s j else 0 else qm_below_gaussian (c * gc r s j) (ga r s j) n r_1 R k
  by_cases h : ga r s j = 0
  --> h : ga r s j = 0
  · intro a b x _ _ _ _ _; /-> a b x : ℝ;  a✝⁴ : 0 ≤ r0;  a✝³ : r0 ≤ a;  a✝² : 0 < x;  a✝¹ : a ≤ x;  a✝ : a < b → x ≤ b  ⊢ ∑ k ∈ range (n + 1), (fun r_1 R k => …) a b k * (if a < b then (x ^ 2 - a ^ 2) / (b ^ 2 - a ^ 2) else 0) ^ k ≤ (fun x => c * gc r s j * rexp (-ga r s j * x ^ 2)) x -/ simp [h, sum_range_succ']
  --> h : ¬ga r s j = 0
  · simpa only [if_neg h] using minorant_gaussian (c * gc r s j) (ga_nn r s j)
lemma cell {n f P} {a b x : ℝ} (h : Minorant a n f P) (ha : 0 ≤ a) (hx : 0 < x) (h1 : a ≤ x) (h2 : b = 0 ∨ x ≤ b) :
    P a b 0 + ∑ k ∈ range n, min 0 (P a b (k+1)) ≤ f x :=
  Minorant.le (g := fun i => if i = 0 then a else b) (m := 1) h (by simp) one_pos ha hx h1 h2
lemma glo_le (r s n) {a b x : ℝ} (ha : 0 ≤ a) (hx : 0 < x) (h1 : a ≤ x) (h2 : b = 0 ∨ x ≤ b) : glo r s n a b ≤ gs r s x := by
  simpa [glo] using cell (gs_min a r s 1 n) ha hx h1 h2
lemma glow_le (r s c n) {y z a b x : ℝ} (hy : 0 < y ∨ y = 0 ∧ 0 ≤ z) (ha : 0 ≤ a) (hx : 0 < x) (h1 : a ≤ x) (h2 : b = 0 ∨ x ≤ b) :
    glow r s c n y z a b ≤ y/x^2 + z/x + c * gs r s x := by
  simpa [glow] using cell ((minorant_poles y z hy).add (gs_min a r s c n)) ha hx h1 h2

lemma ric_cell {l : ℕ} {v a b y z : ℝ} {V R : ℝ → ℝ} (hR : Test R) (hV : Continuous V) (ha : 0 ≤ a) (hab : a < b)
    (hv : ∀ x ∈ Set.Ioo a b, v ≤ V x) (h : 0 ≤ ric l v a b y z) :
    b*z*R b^2/2 - a*y*R a^2/2 ≤ ∫ r in a..b, (r^2 * deriv R r^2 + l*(l+1) * R r^2)/2 + r^2 * V r * R r^2 := by
  have c1 := hR.smooth.continuous
  --> c1 : Continuous R
  have c2 := hR.smooth.continuous_deriv (by simp)
  --> c2 : Continuous (deriv R)
  simp only [ric] at h
  --> h : 0 ≤ ↑(l * (l + 1)) + 2 * min (a ^ 2 * v) (b ^ 2 * v) - max (y + y ^ 2 + a * ((z - y) / (b - a))) (z + z ^ 2 + b * ((z - y) / (b - a)))
  have hz : z = y + (z-y)/(b-a)*(b-a) := by field_simp [sub_ne_zero.2 hab.ne']; /-> ⊢ z = y + (z - y) -/ ring
  generalize (z-y)/(b-a) = s at *
  --> s : ℝ
  --> h : 0 ≤ ↑(l * (l + 1)) + 2 * min (a ^ 2 * v) (b ^ 2 * v) - max (y + y ^ 2 + a * s) (z + z ^ 2 + b * s)
  --> hz : z = y + s * (b - a)
  have := intervalIntegral.sub_le_integral_of_hasDeriv_right_of_le (g := fun x => x*(y+s*(x-a))*R x^2/2)
    (φ := fun r => (r^2 * deriv R r^2 + l*(l+1) * R r^2)/2 + r^2 * V r * R r^2) hab.le (by fun_prop)
    (fun x _ => ((((hasDerivAt_id' x).fun_mul ((((hasDerivAt_id' x).sub_const a).const_mul s).const_add y)).fun_mul ((hR.differentiable x).hasDerivAt.fun_pow 2)).div_const 2).hasDerivWithinAt)
    (Continuous.integrableOn_Icc (by fun_prop)) (fun x hx => by
      --> x : ℝ;  hx : x ∈ Set.Ioo a b
      --> ⊢ ((1 * (y + s * (x - a)) + x * (s * 1)) * R x ^ 2 + x * (y + s * (x - a)) * (↑2 * R x ^ (2 - 1) * deriv R x)) / 2 ≤ (x ^ 2 * deriv R x ^ 2 + ↑l * (↑l + 1) * R x ^ 2) / 2 + x ^ 2 * V x * R x ^ 2
      have xa := hx.1.le; have xb := hx.2.le; have x0 := ha.trans xa
      --> xa : a ≤ x;  xb : x ≤ b;  x0 : 0 ≤ x
      have m1 : min (a^2*v) (b^2*v) ≤ x^2 * V x := by
        refine le_trans ?_ (mul_le_mul_of_nonneg_left (hv x hx) (sq_nonneg x))
        --> ⊢ min (a ^ 2 * v) (b ^ 2 * v) ≤ x ^ 2 * v
        rcases le_total 0 v with g|g
        --> g : 0 ≤ v
        · exact min_le_of_left_le (by gcongr)
        --> g : v ≤ 0
        · exact min_le_of_right_le (mul_le_mul_of_nonpos_right (by gcongr) g)
      have m2 : (y+s*(x-a)) + (y+s*(x-a))^2 + x*s ≤ max (y+y^2+a*s) (z+z^2+b*s) := by
        refine le_of_mul_le_mul_left ?_ (sub_pos.2 hab)
        --> ⊢ (b - a) * (… + x * s) ≤ (b - a) * …
        have p := mul_le_mul_of_nonneg_left (le_max_left (y+y^2+a*s) (z+z^2+b*s)) (sub_nonneg.2 xb)
        --> p : (b - x) * (y + y ^ 2 + a * s) ≤ (b - x) * max (y + y ^ 2 + a * s) (z + z ^ 2 + b * s)
        have q := mul_le_mul_of_nonneg_left (le_max_right (y+y^2+a*s) (z+z^2+b*s)) (sub_nonneg.2 xa)
        --> q : (x - a) * (z + z ^ 2 + b * s) ≤ (x - a) * max (y + y ^ 2 + a * s) (z + z ^ 2 + b * s)
        have t := mul_nonneg (mul_nonneg (mul_nonneg (sub_nonneg.2 xa) (sub_nonneg.2 xb)) (sub_pos.2 hab).le) (sq_nonneg s)
        --> t : 0 ≤ (x - a) * (b - x) * (b - a) * s ^ 2
        subst hz; linarith
      have m3 : (y+s*(x-a)) + (y+s*(x-a))^2 + x*s ≤ l*(l+1) + 2*(x^2*V x) := by push_cast at h; /-> h : 0 ≤ ↑l * (↑l + 1) + 2 * min (a ^ 2 * v) (b ^ 2 * v) - max (y + y ^ 2 + a * s) (z + z ^ 2 + b * s) -/ linarith
      simp
      --> ⊢ ((y + s * (x - a) + x * s) * R x ^ 2 + x * (y + s * (x - a)) * (2 * R x * deriv R x)) / 2 ≤ …
      linarith [mul_le_mul_of_nonneg_right m3 (sq_nonneg (R x)), sq_nonneg (x * deriv R x - (y+s*(x-a)) * R x)])
  --> this : b * (y + s * (b - a)) * R b ^ 2 / 2 - a * (y + s * (a - a)) * R a ^ 2 / 2 ≤ ∫ (y : ℝ) in a..b, (y ^ 2 * deriv R y ^ 2 + ↑l * (↑l + 1) * R y ^ 2) / 2 + y ^ 2 * V y * R y ^ 2
  simpa only [← hz, sub_self, mul_zero, add_zero] using this

lemma rad_pos (F : Rad.Facts) {r c l : ℕ} (hr : r < 2) (hc : c < 2) (hl : l ≤ nL) {R : ℝ → ℝ} (hR : Test R)
    (h0 : ∀ k < nnode r c l, R (rmesh (node r c l k)) = 0) : 0 ≤ radialEnergy (fun _ => 1) (gs r (c+1)) l R := by
  obtain ⟨⟨m0, mm⟩, F, -⟩ := F
  --> m0 : rmesh 0 = 0;  mm : ∀ i < nrm, rmesh i < rmesh (i + 1)
  --> F : ∀ r < 2, ∀ c < 2, 0 ≤ glo r (c + 1) 0 (rmesh nrm) 0 ∧ nnode r c nL = 0 ∧ ∀ l < nL + 1, 0 ≤ ya r c l nrm ∧ ∀ i < nrm, 0 ≤ ric l (vlow r c i) (rmesh i) (rmesh (i + 1)) (ya r c l i) (yb r c l i) ∧ (ya r c l (i + 1) ≤ yb r c l i ∨ ynode r c l i < nnode r c l ∧ node r c l (ynode r c l i) = i + 1)
  obtain ⟨t, -, F⟩ := F r hr c hc
  --> t : 0 ≤ glo r (c + 1) 0 (rmesh nrm) 0
  --> F : ∀ l < nL + 1, 0 ≤ ya r c l nrm ∧ ∀ i < nrm, 0 ≤ ric l (vlow r c i) (rmesh i) (rmesh (i + 1)) (ya r c l i) (yb r c l i) ∧ (ya r c l (i + 1) ≤ yb r c l i ∨ ynode r c l i < nnode r c l ∧ node r c l (ynode r c l i) = i + 1)
  obtain ⟨e, F⟩ := F l (by omega)
  --> e : 0 ≤ ya r c l nrm
  --> F : ∀ i < nrm, 0 ≤ ric l (vlow r c i) (rmesh i) (rmesh (i + 1)) (ya r c l i) (yb r c l i) ∧ (ya r c l (i + 1) ≤ yb r c l i ∨ ynode r c l i < nnode r c l ∧ node r c l (ynode r c l i) = i + 1)
  have c1 := hR.smooth.continuous
  --> c1 : Continuous R
  have c2 := hR.smooth.continuous_deriv (by simp)
  --> c2 : Continuous (deriv R)
  let f (x : ℝ) := (x^2 * deriv R x^2 + l*(l+1) * R x^2)/2 + x^2 * gs r (c+1) x * R x^2
  have fi : Integrable f := Continuous.integrable_of_hasCompactSupport (by fun_prop) (HasCompactSupport.intro hR.compact fun x hx => by
    --> x : ℝ;  hx : x ∉ tsupport R  ⊢ f x = 0
    simp [f, image_eq_zero_of_notMem_tsupport hx, deriv_of_notMem_tsupport hx])
  have k : ∀ i ≤ nrm, 0 ≤ rmesh i ∧ rmesh i * ya r c l i * R (rmesh i)^2/2 ≤ ∫ x in 0..rmesh i, f x := by
    intro i; induction i with
    --> ⊢ 0 ≤ nrm → 0 ≤ rmesh 0 ∧ rmesh 0 * ya r c l 0 * R (rmesh 0) ^ 2 / 2 ≤ ∫ (x : ℝ) in 0..rmesh 0, f x
    | zero => simp [m0]
    | succ i ih =>
      --> i : ℕ
      --> ih : i ≤ nrm → 0 ≤ rmesh i ∧ rmesh i * ya r c l i * R (rmesh i) ^ 2 / 2 ≤ ∫ (x : ℝ) in 0..rmesh i, f x
      --> ⊢ i + 1 ≤ nrm → 0 ≤ rmesh (i + 1) ∧ rmesh (i + 1) * ya r c l (i + 1) * R (rmesh (i + 1)) ^ 2 / 2 ≤ ∫ (x : ℝ) in 0..rmesh (i + 1), f x
      intro hi
      --> hi : i + 1 ≤ nrm
      obtain ⟨a, b⟩ := ih (by omega)
      --> a : 0 ≤ rmesh i;  b : rmesh i * ya r c l i * R (rmesh i) ^ 2 / 2 ≤ ∫ (x : ℝ) in 0..rmesh i, f x
      have a' := a.trans (mm i hi).le
      --> a' : 0 ≤ rmesh (i + 1)
      have := ric_cell hR (gs_c r (c+1)) a (mm i hi) (fun x hx => glo_le r (c+1) 3 a (a.trans_lt hx.1) hx.1.le (.inr hx.2.le)) (F i hi).1
      --> this : rmesh (i + 1) * yb r c l i * R (rmesh (i + 1)) ^ 2 / 2 - rmesh i * ya r c l i * R (rmesh i) ^ 2 / 2 ≤ ∫ (r_1 : ℝ) in rmesh i..rmesh (i + 1), (r_1 ^ 2 * deriv R r_1 ^ 2 + ↑l * (↑l + 1) * R r_1 ^ 2) / 2 + r_1 ^ 2 * gs r (c + 1) r_1 * R r_1 ^ 2
      rw [← intervalIntegral.integral_add_adjacent_intervals (b := rmesh i) fi.intervalIntegrable fi.intervalIntegrable]
      --> ⊢ 0 ≤ rmesh (i + 1) ∧ … ≤ (∫ (x : ℝ) in 0..rmesh i, f x) + ∫ (x : ℝ) in rmesh i..rmesh (i + 1), f x
      refine ⟨a', le_trans ?_ (add_le_add b this)⟩
      --> ⊢ … ≤ rmesh i * ya r c l i * R (rmesh i) ^ 2 / 2 + (rmesh (i + 1) * yb r c l i * R (rmesh (i + 1)) ^ 2 / 2 - rmesh i * ya r c l i * R (rmesh i) ^ 2 / 2)
      rw [add_sub_cancel]
      --> ⊢ rmesh (i + 1) * ya r c l (i + 1) * R (rmesh (i + 1)) ^ 2 / 2 ≤ rmesh (i + 1) * yb r c l i * R (rmesh (i + 1)) ^ 2 / 2
      rcases (F i hi).2 with g|⟨g, g'⟩
      --> g : ya r c l (i + 1) ≤ yb r c l i
      · gcongr
      --> g : ynode r c l i < nnode r c l;  g' : node r c l (ynode r c l i) = i + 1
      · rw [← g', h0 _ g]; /-> ⊢ rmesh (node r c l (ynode r c l i)) * ya r c l (node r c l (ynode r c l i)) * 0 ^ 2 / 2 ≤ rmesh (node r c l (ynode r c l i)) * yb r c l i * 0 ^ 2 / 2 -/ simp
  obtain ⟨a, b⟩ := k _ le_rfl
  --> a : 0 ≤ rmesh nrm
  --> b : rmesh nrm * ya r c l nrm * R (rmesh nrm) ^ 2 / 2 ≤ ∫ (x : ℝ) in 0..rmesh nrm, f x
  simp only [radialEnergy, one_mul]
  --> ⊢ 0 ≤ ∫ (r_1 : ℝ) in Set.Ioi 0, (r_1 ^ 2 * deriv R r_1 ^ 2 + ↑l * (↑l + 1) * R r_1 ^ 2) / 2 + r_1 ^ 2 * gs r (c + 1) r_1 * R r_1 ^ 2
  rw [← intervalIntegral.integral_interval_add_Ioi (b := rmesh nrm) (f := f) fi.integrableOn fi.integrableOn]
  --> ⊢ 0 ≤ (∫ (x : ℝ) in 0..rmesh nrm, f x) + ∫ (x : ℝ) in Set.Ioi (rmesh nrm), f x ∂volume
  refine add_nonneg (le_trans (by positivity) b) (setIntegral_nonneg measurableSet_Ioi fun x hx => ?_)
  --> x : ℝ;  hx : x ∈ Set.Ioi (rmesh nrm)  ⊢ 0 ≤ f x
  have := t.trans (glo_le r (c+1) 0 a (a.trans_lt hx) (le_of_lt hx) (.inl rfl))
  --> this : 0 ≤ gs r (c + 1) x
  positivity

lemma rad_count (F : Rad.Facts) {r c : ℕ} (hr : r < 2) (hc : c < 2) (Z : Space) :
    IndexLE Trial (fun f => form₁ (fun x => gs r (c+1) ‖x-Z‖) f f) (∑ l ∈ range nL, (2*l+1) * nnode r c l) := by
  have w : Weight fun x : Space => gs r (c+1) ‖x-Z‖ := (gs_t (by fun_prop) _ _).slow.weight
  suffices h : FewBelow Test (form₁ fun x => gs r (c+1) ‖x-Z‖) 0 (∑ l ∈ range nL, (2*l+1) * nnode r c l) by
    --> h : FewBelow Test (form₁ fun x => gs r (c + 1) ‖x - Z‖) 0 (∑ l ∈ range nL, (2 * l + 1) * nnode r c l)
    simpa [FewBelow] using fewBelow_trial w h
  refine IndexLE.of_conditions (isL2Form_form₁ w).test.toIsSubspace ((range nL).sigma fun l => Icc (-l : ℤ) l ×ˢ range (nnode r c l))
    (fun a f => partialWave Z a.1 a.2.1 f (rmesh (node r c a.1 a.2.2))) ?_ ?_ ?_
  --> ⊢ ∀ a ∈ (range nL).sigma fun l => Icc (-↑l) ↑l ×ˢ range (nnode r c l), LinearOn Test fun f => partialWave Z a.fst a.snd.1 f (rmesh (node r c a.fst a.snd.2))
  · intro a _ t f g hf hg
    --> a : (_ : ℕ) × ℤ × ℕ;  a✝ : a ∈ (range nL).sigma fun l => Icc (-↑l) ↑l ×ˢ range (nnode r c l);  t : ℝ
    --> f g : Space → ℝ;  hf : Test f;  hg : Test g
    --> ⊢ (fun f => …) (t • f + g) = t * (fun f => partialWave Z a.fst a.snd.1 f (rmesh (node r c a.fst a.snd.2))) f + (fun f => partialWave Z a.fst a.snd.1 f (rmesh (node r c a.fst a.snd.2))) g
    have := hf.smooth.continuous; have := hg.smooth.continuous
    --> this✝ : Continuous f;  this : Continuous g
    simp only [partialWave, Pi.add_apply, Pi.smul_apply, smul_eq_mul, mul_add, mul_left_comm _ t]
    --> ⊢ ∫ (ω : Space), t * (solidHarmonic a.fst a.snd.1 ω * f (Z + rmesh (node r c a.fst a.snd.2) • ω)) + solidHarmonic a.fst a.snd.1 ω * g (Z + rmesh (node r c a.fst a.snd.2) • ω) ∂solidAngle = t * ∫ (ω : Space), solidHarmonic a.fst a.snd.1 ω * f (Z + rmesh (node r c a.fst a.snd.2) • ω) ∂solidAngle + ∫ (ω : Space), solidHarmonic a.fst a.snd.1 ω * g (Z + rmesh (node r c a.fst a.snd.2) • ω) ∂solidAngle
    rw [integral_add, integral_const_mul] <;> exact integrable_solidAngle (by fun_prop)
  --> ⊢ #((range nL).sigma fun l => Icc (-↑l) ↑l ×ˢ range (nnode r c l)) ≤ ∑ l ∈ range nL, (2 * l + 1) * nnode r c l
  · rw [card_sigma]; refine sum_le_sum fun l _ => ?_
    --> l : ℕ;  x✝ : l ∈ range nL  ⊢ #(Icc (-↑l) ↑l ×ˢ range (nnode r c l)) ≤ (2 * l + 1) * nnode r c l
    simp; gcongr; /-> ⊢ (↑l + 1 + ↑l).toNat ≤ 2 * l + 1 -/ omega
  --> ⊢ ∀ (f : Space → ℝ), Test f → (∀ a ∈ (range nL).sigma fun l => Icc (-↑l) ↑l ×ˢ range (nnode r c l), partialWave Z a.fst a.snd.1 f (rmesh (node r c a.fst a.snd.2)) = 0) → 0 ≤ form₁ (fun x => gs r (c + 1) ‖x - Z‖) f f - 0 * ∫ (x : Space), f x ^ 2
  intro f hf h
  --> f : Space → ℝ;  hf : Test f
  --> h : ∀ a ∈ (range nL).sigma fun l => Icc (-↑l) ↑l ×ˢ range (nnode r c l), partialWave Z a.fst a.snd.1 f (rmesh (node r c a.fst a.snd.2)) = 0
  have := sum_radialEnergy_le (w := fun _ => 1) (v := gs r (c+1)) Z nL hf (by simp) (locallyIntegrable_const _)
    (Continuous.locallyIntegrable (by fun_prop)) measurable_const (gs_c _ _).measurable
    fun R hR => rad_pos F hr hc le_rfl hR (by simp [(F.2.1 r hr c hc).2.1])
  --> this : ∑ l ∈ range nL, ∑ m ∈ Icc (-↑l) ↑l, radialEnergy (fun x => 1) (gs r (c + 1)) l (partialWave Z l m f) ≤ ∫ (x : Space), 1 * (gradSq f x / 2) + gs r (c + 1) ‖x - Z‖ * f x ^ 2
  refine (le_trans (sum_nonneg fun l hl => sum_nonneg fun m hm => rad_pos F hr hc (mem_range.1 hl).le (test_partialWave hf _ _ _)
    fun k hk => h ⟨l,m,k⟩ (mem_sigma.2 ⟨hl, mem_product.2 ⟨hm, mem_range.2 hk⟩⟩)) this).trans_eq ?_
  --> ⊢ ∫ (x : Space), 1 * (gradSq f x / 2) + gs r (c + 1) ‖x - Z‖ * f x ^ 2 = …
  simp [form₁, gradSq, sum_div, sq]
end NN
end
end

-- Module One
def One.Facts : Prop :=
  (∀ «r» : ℕ, «r» < (4 : ℕ) → (((Numerics.«ng» «r» (3 : ℕ)) = (1 : ℕ)) ∧ (((Numerics.«gc» «r» (3 : ℕ) (0 : ℕ)) = (1 : ℝ)) ∧ ((Numerics.«ga» «r» (3 : ℕ) (0 : ℕ)) = (0 : ℝ))))) ∧
  (∀ «r» : ℕ, «r» < (4 : ℕ) → (∀ «m» : ℕ, «m» < (5 : ℕ) → (∀ «i» : ℕ, «i» < (Numerics.«nor» «r» … (the rest restates the numerics in Lean)
section
noncomputable section
namespace NN
open QM Finset Numerics Real
lemma ite_h {c : Prop} [Decidable c] {a b v : ℝ} (h : c → a = v) (g : b = v) : ite c a b = v := by split_ifs <;> simp [*]
macro "ragged" : tactic => `(tactic| repeat' first | (with_reducible refine ite_h (fun h => ?_) ?_; subst h) | rfl)
lemma skip0 (a b : ℝ) : (if a = 0 then 0 else a * b) = a * b := by split_ifs <;> simp [*]
lemma sa_pos (e) : 0 < sa e := lt_max_of_lt_right (by norm_num)
lemma pp_pos (e f) : 0 < pp e f := add_pos (sa_pos e) (sa_pos f)
def prim (e k j : ℕ) := cloud (sa e) (sz e) k j
def pcl (e f k t : ℕ) := cloud (pp e f) (PP e f) k t
@[fun_prop] lemma prim_t (e k j) : Trial (prim e k j) := cloud_t (sa_pos e) ..
@[fun_prop] lemma pcl_t (e f k j) : Trial (pcl e f k j) := cloud_t (pp_pos e f) ..
lemma pcl_comm (e f) : pcl e f = pcl f e := by
  have := sa_pos e; have := sa_pos f
  --> this✝ : 0 < sa e;  this : 0 < sa f
  funext k t; unfold pcl PP pp; congr 1; ring; field_simp; /-> k t : ℕ  ⊢ (sz e * (sa e + sa f) + sa f * (sz f - sz e)) * (sa f + sa e) = (sa e + sa f) * (sz f * (sa f + sa e) + sa e * (sz e - sz f)) -/ ring
lemma pcl_mm (e f) : pcl (min e f) (max e f) = pcl e f := by rcases le_total e f with h|h <;> simp [h, pcl_comm e f]
lemma prim_mul (e k i f l j x) : prim e k i x * prim f l j x = ∑ t ∈ range (i+j+1), ex e i f j t * pcl e f (k+l) t x := by
  have := sa_pos e; have := sa_pos f
  --> this✝ : 0 < sa e;  this : 0 < sa f
  have g : exp (-sa e * ‖x - ax (sz e)‖^2) * exp (-sa f * ‖x - ax (sz f)‖^2) = kk e f * exp (-pp e f * ‖x - ax (PP e f)‖^2) := by
    simp only [kk, ← exp_add, nsq, PP, pp]; congr 1; field_simp; /-> ⊢ (-(sa e * (rs x + (x.ofLp 2 - sz e) ^ 2)) + -(sa f * (rs x + (x.ofLp 2 - sz f) ^ 2))) * (sa e + sa f) = -(sa e * sa f * (sz e - sz f) ^ 2) + -(rs x * (sa e + sa f) ^ 2 + (x.ofLp 2 * (sa e + sa f) - (sz e * (sa e + sa f) + sa f * (sz f - sz e))) ^ 2) -/ ring
  trans ((x 2 - PP e f + (PP e f - sz e))^i * (x 2 - PP e f + (PP e f - sz f))^j) * (rs x^(k+l) * (kk e f * exp (-pp e f * ‖x - ax (PP e f)‖^2)))
  --> ⊢ prim e k i x * prim f l j x = (x.ofLp 2 - PP e f + (PP e f - sz e)) ^ i * (x.ofLp 2 - PP e f + (PP e f - sz f)) ^ j * (rs x ^ (k + l) * (kk e f * rexp (-pp e f * ‖x - ax (PP e f)‖ ^ 2)))
  · rw [← g]; simp only [prim, cloud, sub_add_sub_cancel]; /-> ⊢ rs x ^ k * (x.ofLp 2 - sz e) ^ i * rexp (-sa e * ‖x - ax (sz e)‖ ^ 2) * (rs x ^ l * (x.ofLp 2 - sz f) ^ j * rexp (-sa f * ‖x - ax (sz f)‖ ^ 2)) = (x.ofLp 2 - sz e) ^ i * (x.ofLp 2 - sz f) ^ j * (rs x ^ (k + l) * (rexp (-sa e * ‖x - ax (sz e)‖ ^ 2) * rexp (-sa f * ‖x - ax (sz f)‖ ^ 2))) -/ ring
  --> ⊢ (x.ofLp 2 - PP e f + (PP e f - sz e)) ^ i * (x.ofLp 2 - PP e f + (PP e f - sz f)) ^ j * (rs x ^ (k + l) * (kk e f * rexp (-pp e f * ‖x - ax (PP e f)‖ ^ 2))) = …
  rw [add_pow, add_pow, sum_mul_sum]
  --> ⊢ (∑ i_1 ∈ range (i + 1), ∑ j_1 ∈ range (j + 1), (x.ofLp 2 - PP e f) ^ i_1 * (PP e f - sz e) ^ (i - i_1) * ↑(i.choose i_1) * ((x.ofLp 2 - PP e f) ^ j_1 * (PP e f - sz f) ^ (j - j_1) * ↑(j.choose j_1))) * … = …
  simp only [ex, mul_sum, sum_mul]
  symm; rw [sum_comm]; refine sum_congr rfl fun a ha => ?_
  --> a : ℕ;  ha : a ∈ range (i + 1)
  --> ⊢ ∑ x_1 ∈ range (i + j + 1), ∑ i_1 ∈ range (j + 1), (kk e f * if a + i_1 = x_1 then ↑(i.choose a) * ↑(j.choose i_1) * (PP e f - sz e) ^ (i - a) * (PP e f - sz f) ^ (j - i_1) else 0) * pcl e f (k + l) x_1 x = ∑ i_1 ∈ range (j + 1), (x.ofLp 2 - PP e f) ^ a * (PP e f - sz e) ^ (i - a) * ↑(i.choose a) * ((x.ofLp 2 - PP e f) ^ i_1 * (PP e f - sz f) ^ (j - i_1) * ↑(j.choose i_1)) * …
  rw [sum_comm]; refine sum_congr rfl fun b hb => ?_
  --> b : ℕ;  hb : b ∈ range (j + 1)
  --> ⊢ ∑ x_1 ∈ range (i + j + 1), (kk e f * if a + b = x_1 then ↑(i.choose a) * ↑(j.choose b) * (PP e f - sz e) ^ (i - a) * (PP e f - sz f) ^ (j - b) else 0) * pcl e f (k + l) x_1 x = … * ((x.ofLp 2 - PP e f) ^ b * (PP e f - sz f) ^ (j - b) * ↑(j.choose b)) * …
  simp only [mul_ite, ite_mul, mul_zero, zero_mul, sum_ite_eq, mem_range] at ha hb ⊢
  --> ha : a < i + 1;  hb : b < j + 1
  --> ⊢ (if a + b < i + j + 1 then kk e f * (… * (PP e f - sz f) ^ (j - b)) * pcl e f (k + l) (a + b) x else 0) = …
  rw [if_pos (by omega), pcl, cloud]; simp only [pow_add]; /-> ⊢ … * (rs x ^ k * rs x ^ l * ((x.ofLp 2 - PP e f) ^ a * (x.ofLp 2 - PP e f) ^ b) * …) = (x.ofLp 2 - PP e f) ^ a * (PP e f - sz e) ^ (i - a) * ↑(i.choose a) * ((x.ofLp 2 - PP e f) ^ b * (PP e f - sz f) ^ (j - b) * ↑(j.choose b)) * (rs x ^ k * rs x ^ l * (kk e f * rexp (-pp e f * ‖x - ax (PP e f)‖ ^ 2))) -/ ring

def VV (r s : ℕ) (x : Space) := gs r s ‖x - ax (zc r s)‖
@[fun_prop] lemma VV_t (r s) : Tempered (VV r s) := gs_t (by fun_prop) _ _
lemma VV_mul (r s u x) : VV r s x * VV r u x = ∑ i ∈ range (ng r s), ∑ j ∈ range (ng r u), mW r s u i j * exp (-(ga r s i + ga r u j) * ‖x - ax (mC r s u i j)‖^2) := by
  simp only [VV, gs, sum_mul_sum]; refine sum_congr rfl fun i _ => sum_congr rfl fun j _ => ?_
  --> i : ℕ;  x✝¹ : i ∈ range (ng r s);  j : ℕ;  x✝ : j ∈ range (ng r u)
  --> ⊢ gc r s i * rexp (-ga r s i * ‖x - ax (zc r s)‖ ^ 2) * (gc r u j * rexp (-ga r u j * ‖x - ax (zc r u)‖ ^ 2)) = …
  rw [mul_mul_mul_comm, mW, mul_assoc (_*_), ← exp_add, ← exp_add]; congr 2
  --> ⊢ -ga r s i * ‖x - ax (zc r s)‖ ^ 2 + -ga r u j * ‖x - ax (zc r u)‖ ^ 2 = -ga r s i * mfr r s u i j * (zc r s - zc r u) ^ 2 + -(ga r s i + ga r u j) * ‖x - ax (mC r s u i j)‖ ^ 2
  simp only [nsq, mC, mfr]; split_ifs with h
  --> h : ga r u j = 0
  --> ⊢ -ga r s i * (rs x + (x.ofLp 2 - zc r s) ^ 2) + -ga r u j * (rs x + (x.ofLp 2 - zc r u) ^ 2) = -ga r s i * 0 * (zc r s - zc r u) ^ 2 + -(ga r s i + ga r u j) * (rs x + (x.ofLp 2 - (zc r s + 0 * (zc r u - zc r s))) ^ 2)
  · rw [h]; /-> ⊢ … + -0 * (rs x + (x.ofLp 2 - zc r u) ^ 2) = … + -(ga r s i + 0) * … -/ ring
  --> h : ¬ga r u j = 0
  --> ⊢ -ga r s i * (rs x + (x.ofLp 2 - zc r s) ^ 2) + -ga r u j * (rs x + (x.ofLp 2 - zc r u) ^ 2) = -ga r s i * (ga r u j / (ga r s i + ga r u j)) * (zc r s - zc r u) ^ 2 + -(ga r s i + ga r u j) * (rs x + (x.ofLp 2 - (zc r s + ga r u j / (ga r s i + ga r u j) * (zc r u - zc r s))) ^ 2)
  · have := ga_nn r s i; have := (ga_nn r u j).lt_of_ne' h; field_simp; /-> this✝ : 0 ≤ ga r s i;  this : 0 < ga r u j  ⊢ (-(ga r s i * (rs x + (x.ofLp 2 - zc r s) ^ 2)) + -(ga r u j * (rs x + (x.ofLp 2 - zc r u) ^ 2))) * (ga r s i + ga r u j) = -(ga r s i * ga r u j * (zc r s - zc r u) ^ 2) + -(rs x * (ga r s i + ga r u j) ^ 2 + (x.ofLp 2 * (ga r s i + ga r u j) - (zc r s * (ga r s i + ga r u j) + ga r u j * (zc r u - zc r s))) ^ 2) -/ ring

def HasI {X : Type} [MeasureSpace X] (f : X → ℝ) (v : ℝ) := Integrable f ∧ ∫ x, f x = v
section
variable {X ι : Type} [MeasureSpace X] {f g : X → ℝ} {a b : ℝ}
lemma HasI.eq (h : HasI f a) (e : ∀ x, g x = f x) (e' : b = a) : HasI g b := by rwa [funext e, e']
lemma HasI.mul (h : HasI f a) (c : ℝ) : HasI (fun x => c * f x) (c * a) := ⟨h.1.const_mul c, by rw [integral_const_mul, h.2]⟩
lemma HasI.add (h : HasI f a) (k : HasI g b) : HasI (fun x => f x + g x) (a+b) := ⟨h.1.add k.1, by rw [integral_add h.1 k.1, h.2, k.2]⟩
lemma HasI.sum (s : Finset ι) {f : ι → X → ℝ} {a : ι → ℝ} (h : ∀ i ∈ s, HasI (f i) (a i)) : HasI (fun x => ∑ i ∈ s, f i x) (∑ i ∈ s, a i) := …  -- left out, as it's much like another proof
lemma HasI.nn (h : HasI f a) (g : ∀ x, 0 ≤ f x) : 0 ≤ a := h.2 ▸ integral_nonneg g
end
lemma tri_sum (f : ℕ → ℕ → ℝ) (h : ∀ i j, f i j = f j i) (n : ℕ) : ∑ i ∈ range n, (f i i + 2 * ∑ j ∈ range i, f i j) = ∑ i ∈ range n, ∑ j ∈ range n, f i j := by
  induction n with
  | zero => simp
  | succ n ih => rw [sum_range_succ, ih]; simp only [sum_range_succ, sum_add_distrib, h n]; ring
lemma VF_eq (r s u e f k t) : VF r s u e f k t = VM_ r s u e f k t := by
  have g (p P c C) : gint p P k t c C = π * √π * k.factorial * gfast p P k t c C := by
    have a (y : ℝ) : (if k = 0 then y else y^(k+1)) = y^(k+1) := by split_ifs <;> simp [*]
    have b (v q : ℝ) : (if t = 0 then 1 else if t = 1 then v else mom t v q) = mom t v q := by split_ifs <;> simp [mom, *]
    simp only [gfast, a, b]; simp only [gint, tm, div_eq_mul_inv, one_mul, Real.sqrt_mul pi_pos.le, inv_pow]
    --> ⊢ π * ↑k.factorial * ((p + c) ^ (k + 1))⁻¹ * (rexp (-(p * c * (p + c)⁻¹) * (P - C) ^ 2) * (√π * √(p + c)⁻¹) * mom t (c * (C - P) * (p + c)⁻¹) (p + c)) = π * √π * ↑k.factorial * (((p + c) ^ (k + 1))⁻¹ * rexp (-(p * (c * (C - P) * (p + c)⁻¹) * (C - P))) * √(p + c)⁻¹ * mom t (c * (C - P) * (p + c)⁻¹) (p + c))
    rw [show -(p*c*(p+c)⁻¹)*(P-C)^2 = -(p*(c*(C-P)*(p+c)⁻¹)*(C-P)) by ring]; /-> ⊢ … * (… * (√π * √(p + c)⁻¹) * …) = π * √π * ↑k.factorial * (((p + c) ^ (k + 1))⁻¹ * rexp (-(p * (c * (C - P) * (p + c)⁻¹) * (C - P))) * √(p + c)⁻¹ * mom t (c * (C - P) * (p + c)⁻¹) (p + c)) -/ ring
  rw [VF, ite_h (fun h => ?_) rfl]
  --> ⊢ π * √π * ↑k.factorial * ∑ i ∈ range (ng r s), ∑ j ∈ range (ng r u), vterm r s u e f k t i j = VM_ r s u e f k t
  · simp only [VM_, g, mul_sum, vterm, mul_left_comm (mW _ _ _ _ _)]
  --> h : s = u
  --> ⊢ ∑ i ∈ range (ng r s), (vterm r s u e f k t i i + 2 * ∑ j ∈ range i, vterm r s u e f k t i j) = ∑ i ∈ range (ng r s), ∑ j ∈ range (ng r u), vterm r s u e f k t i j
  subst h; /-> ⊢ ∑ i ∈ range (ng r s), (vterm r s s e f k t i i + 2 * ∑ j ∈ range i, vterm r s s e f k t i j) = ∑ i ∈ range (ng r s), ∑ j ∈ range (ng r s), vterm r s s e f k t i j -/ exact tri_sum _ (fun i j => by simp [vterm, mW, mC, add_comm, mul_comm]) _
lemma VM_eq (r s u e f k t) : VM r s u e f k t = VM_ r s u e f k t := by
  refine ite_h (fun h => ?_) rfl
  --> ⊢ VMt (vmi (vmi (((r * 3 + s) * 4 + u) * 160 * 160 + shl e * 160 + shl f) + k) + t) = VM_ r s u e f k t
  obtain ⟨a,b,c,d,e,f,g⟩ := h
  --> a : vma (vmi (vmi (((r * 3 + s) * 4 + u) * 160 * 160 + shl e✝ * 160 + shl f✝) + k) + t) 0 = r
  --> b : vma (vmi (vmi (((r * 3 + s) * 4 + u) * 160 * 160 + shl e✝ * 160 + shl f✝) + k) + t) 1 = s
  --> c : vma (vmi (vmi (((r * 3 + s) * 4 + u) * 160 * 160 + shl e✝ * 160 + shl f✝) + k) + t) 2 = u
  --> d : vma (vmi (vmi (((r * 3 + s) * 4 + u) * 160 * 160 + shl e✝ * 160 + shl f✝) + k) + t) 3 = e✝
  --> e : vma (vmi (vmi (((r * 3 + s) * 4 + u) * 160 * 160 + shl e✝ * 160 + shl f✝) + k) + t) 4 = f✝
  --> f : vma (vmi (vmi (((r * 3 + s) * 4 + u) * 160 * 160 + shl e✝ * 160 + shl f✝) + k) + t) 5 = k
  --> g : vma (vmi (vmi (((r * 3 + s) * 4 + u) * 160 * 160 + shl e✝ * 160 + shl f✝) + k) + t) 6 = t
  --> ⊢ VMt (vmi (vmi (((r * 3 + s) * 4 + u) * 160 * 160 + shl e✝ * 160 + shl f✝) + k) + t) = VM_ r s u e✝ f✝ k t
  rw [VMt, VF_eq, a, b, c, d, e, f, g]
def dz (m n : ℤ) : ℝ := if m = n then 1 else 0
lemma VM_I (m n r s u e f k t) : HasI (fun x => H m x * H n x * (pcl e f k t x * (VV r s x * VV r u x))) (dz m n * VM r s u e f (m.natAbs+k) t) := by
  simp only [VV_mul, VM_eq, VM_, mul_sum]
  --> ⊢ HasI (fun x => ∑ x_1 ∈ range (ng r s), ∑ i ∈ range (ng r u), H m x * H n x * (pcl e f k t x * (mW r s u x_1 i * rexp (-(ga r s x_1 + ga r u i) * ‖x - ax (mC r s u x_1 i)‖ ^ 2)))) (∑ x ∈ range (ng r s), ∑ i ∈ range (ng r u), dz m n * (mW r s u x i * gint (pp e f) (PP e f) (m.natAbs + k) t (ga r s x + ga r u i) (mC r s u x i)))
  refine .sum _ fun i _ => .sum _ fun j _ => ?_
  --> i : ℕ;  x✝¹ : i ∈ range (ng r s);  j : ℕ;  x✝ : j ∈ range (ng r u)
  --> ⊢ HasI (fun x => H m x * H n x * (pcl e f k t x * (mW r s u i j * rexp (-(ga r s i + ga r u j) * ‖x - ax (mC r s u i j)‖ ^ 2)))) (dz m n * (mW r s u i j * gint (pp e f) (PP e f) (m.natAbs + k) t (ga r s i + ga r u j) (mC r s u i j)))
  have h := add_nonneg (ga_nn r s i) (ga_nn r u j)
  --> h : 0 ≤ ga r s i + ga r u j
  generalize ga r s i + ga r u j = c at *
  --> c : ℝ;  h : 0 ≤ c
  --> ⊢ HasI (fun x => H m x * H n x * (pcl e f k t x * (mW r s u i j * rexp (-c * ‖x - ax (mC r s u i j)‖ ^ 2)))) (dz m n * (mW r s u i j * gint (pp e f) (PP e f) (m.natAbs + k) t c (mC r s u i j)))
  refine (HasI.mul ⟨?_, Hcloud (pp_pos e f) h m n (PP e f) k t (mC r s u i j)⟩ (mW r s u i j)).eq (fun x => by unfold pcl; ring) (by simp [dz])
  --> ⊢ Integrable (fun x => H m x * H n x * (cloud (pp e f) (PP e f) k t x * …)) volume
  exact (Trial.tempered_mul (Trial.mul_tempered (pcl_t e f k t) (show Tempered fun x => exp (-c * ‖x - ax (mC r s u i j)‖^2) by fun_prop (disch := positivity))) ((H_t m).mul (H_t n))).rapid.integrable
lemma el_I (m n r s e k i u f l j) : HasI (fun x => H m x * H n x * (prim e k i x * prim f l j x * (VV r s x * VV r u x))) (dz m n * el r m.natAbs s e k i u f l j) := by
  simp only [prim_mul, el, mul_sum, sum_mul]
  --> ⊢ HasI (fun x => ∑ i_1 ∈ range (i + j + 1), H m x * H n x * (ex e i f j i_1 * pcl e f (k + l) i_1 x * (VV r s x * VV r u x))) (∑ i_1 ∈ range (i + j + 1), dz m n * (ex e i f j i_1 * VM r (min s u) (max s u) (min e f) (max e f) (m.natAbs + (k + l)) i_1))
  refine .sum _ fun t _ => ((VM_I m n r (min s u) (max s u) (min e f) (max e f) (k+l) t).mul (ex e i f j t)).eq (fun x => ?_) (by ring)
  --> t : ℕ;  x✝ : t ∈ range (i + j + 1);  x : Space
  --> ⊢ H m x * H n x * (ex e i f j t * pcl e f (k + l) t x * (VV r s x * VV r u x)) = ex e i f j t * (H m x * H n x * (pcl (min e f) (max e f) (k + l) t x * (VV r (min s u) x * VV r (max s u) x)))
  rw [pcl_mm]; /-> ⊢ … = ex e i f j t * (H m x * H n x * (pcl e f (k + l) t x * …)) -/ rcases le_total s u with h|h <;> simp only [min_eq_left, min_eq_right, max_eq_left, max_eq_right, h] <;> ring
def raw (r : ℕ) (m : ℤ) (c y : ℕ) (x : Space) := ∑ w ∈ range (nt c), tc c m.natAbs y w * (H m x * VV r (ts c w) x * prim (pe y) (tk y w) (tj y w) x)
@[fun_prop] lemma raw_t (r m c y) : Trial (raw r m c y) := by unfold raw; /-> ⊢ Trial fun x => ∑ w ∈ range (nt c), tc c m.natAbs y w * (H m x * VV r (ts c w) x * prim (pe y) (tk y w) (tj y w) x) -/ fun_prop
lemma raw_I (r m n c y d z) : HasI (fun x => raw r m c y x * raw r n d z x) (dz m n * GR r m.natAbs c y d z) := by
  simp only [raw, sum_mul_sum, GR, skip0]; simp only [mul_sum]
  --> ⊢ HasI (fun x => ∑ i ∈ range (nt c), ∑ j ∈ range (nt d), tc c m.natAbs y i * (H m x * VV r (ts c i) x * prim (pe y) (tk y i) (tj y i) x) * (tc d n.natAbs z j * (H n x * VV r (ts d j) x * prim (pe z) (tk z j) (tj z j) x))) (∑ x ∈ range (nt c), ∑ i ∈ range (nt d), dz m n * (tc c m.natAbs y x * (tc d m.natAbs z i * el r m.natAbs (ts c x) (pe y) (tk y x) (tj y x) (ts d i) (pe z) (tk z i) (tj z i))))
  refine .sum _ fun w _ => .sum _ fun v _ => ((el_I m n r (ts c w) (pe y) (tk y w) (tj y w) (ts d v) (pe z) (tk z v) (tj z v)).mul (tc c m.natAbs y w * tc d n.natAbs z v)).eq (fun x => by ring) ?_
  --> w : ℕ;  x✝¹ : w ∈ range (nt c);  v : ℕ;  x✝ : v ∈ range (nt d)
  --> ⊢ dz m n * (tc c m.natAbs y w * (tc d m.natAbs z v * el r m.natAbs (ts c w) (pe y) (tk y w) (tj y w) (ts d v) (pe z) (tk z v) (tj z v))) = tc c m.natAbs y w * tc d n.natAbs z v * (dz m n * el r m.natAbs (ts c w) (pe y) (tk y w) (tj y w) (ts d v) (pe z) (tk z v) (tj z v))
  by_cases h : m = n <;> simp [dz, h, mul_assoc]
def pr (y : ℕ) := prim (pe y) (pk y) (pj y)
@[fun_prop] lemma pr_t (y) : Trial (pr y) := prim_t ..
def cmb (r : ℕ) (m : ℤ) (c o n : ℕ) (a : ℕ → ℝ) (x : Space) := ∑ u ∈ range n, a u * raw r m c (o+u) x
@[fun_prop] lemma cmb_t (r m c o n a) : Trial (cmb r m c o n a) := by unfold cmb; /-> ⊢ Trial fun x => ∑ u ∈ range n, a u * raw r m c (o + u) x -/ fun_prop
lemma cmb_I (r m m' c o n a d o' n' b) : ∫ x, cmb r m c o n a x * cmb r m' d o' n' b x =
    dz m m' * ∑ u ∈ range n, a u * ∑ v ∈ range n', GR r m.natAbs c (o+u) d (o'+v) * b v := by
  refine And.right (?_ : HasI _ _)
  --> ⊢ HasI (fun x => …) (dz m m' * …)
  simp only [cmb, sum_mul_sum]; simp only [mul_sum]
  --> ⊢ HasI (fun x => ∑ i ∈ range n, ∑ j ∈ range n', a i * raw r m c (o + i) x * (b j * raw r m' d (o' + j) x)) (∑ x ∈ range n, ∑ i ∈ range n', dz m m' * (a x * (GR r m.natAbs c (o + x) d (o' + i) * b i)))
  exact .sum _ fun u _ => .sum _ fun v _ => ((raw_I r m m' c (o+u) d (o'+v)).mul (a u * b v)).eq (fun x => by ring) (by ring)
def Rr (r m i : ℕ) (x : Space) := ∑ u ∈ range (pn r m 0), OU r m i u * pr (po r m 0 + u) x
@[fun_prop] lemma Rr_t (r m i) : Trial (Rr r m i) := by unfold Rr; /-> ⊢ Trial fun x => ∑ u ∈ range (pn r m 0), OU r m i u * pr (po r m 0 + u) x -/ fun_prop
def mz (m : ℕ) : ℤ := m - 9
lemma mz_ab (m) : (mz m).natAbs = ab m := by unfold mz ab; /-> ⊢ (↑m - 9).natAbs = m - 9 + (9 - m) -/ omega
lemma mz_inj {m n} : mz m = mz n ↔ m = n := by unfold mz; /-> ⊢ ↑m - 9 = ↑n - 9 ↔ m = n -/ omega
def orb (r m i : ℕ) (x : Space) := H (mz m) x * Rr r (ab m) i x
def fo (r p : ℕ) := orb r (om r p) (oi r p)
@[fun_prop] lemma orb_t (r m i) : Trial (orb r m i) := by unfold orb; /-> ⊢ Trial fun x => H (mz m) x * Rr r (ab m) i x -/ fun_prop
@[fun_prop] lemma fo_t (r p) : Trial (fo r p) := orb_t ..
lemma SP_eq (r m a b) : SP r m a b = SP_ r m a b := by unfold SP; ragged
variable (F : One.Facts) {r : ℕ} (hr : r < 4)
include F hr
lemma VV3 (x) : VV r 3 x = 1 := by simp [VV, gs, F.1 r hr]
lemma raw0 (m y) {c} (h : c < 2) : raw r m c y = fun x => H m x * pr y x := by
  ext x; /-> x : Space  ⊢ raw r m c y x = H m x * pr y x -/ simp [raw, nt, h, tc, ts, tk, tj, VV3 F hr, pr]
lemma raw2 (m y) (c) {f} (hf : Trial f) : form₁ (VV r (c+1)) (raw r m 0 y) f = ∫ x, raw r m (c+2) y x * f x := by
  rw [raw0 F hr m y (c := 0) two_pos]
  --> ⊢ form₁ (VV r (c + 1)) (fun x => H m x * pr y x) f = ∫ (x : Space), raw r m (c + 2) y x * f x
  refine H_green m (sa_pos _) _ _ _ (by fun_prop) hf (raw_t ..) fun x => ?_
  --> x : Space
  --> ⊢ -lap (fun x => H m x * cloud (sa (pe y)) (sz (pe y)) (pk y) (pj y) x) x / 2 + VV r (c + 1) x * (H m x * cloud (sa (pe y)) (sz (pe y)) (pk y) (pj y) x) = raw r m (c + 2) y x
  rw [H_lap]; unfold raw; generalize m.natAbs = n
  --> n : ℕ  ⊢ (long)
  simp [nt, tc, ts, tk, tj, VV3 F hr, prim, sum_range_succ]; ring
lemma cmb1 (m o n a) : cmb r m 1 o n a = cmb r m 0 o n a := by
  unfold cmb; /-> ⊢ (fun x => ∑ u ∈ range n, a u * raw r m 1 (o + u) x) = fun x => ∑ u ∈ range n, a u * raw r m 0 (o + u) x -/ simp only [raw0 F hr _ _ two_pos, raw0 F hr _ _ one_lt_two]
lemma cmb2 (m o n a c) {f} (hf : Trial f) : form₁ (VV r (c+1)) (cmb r m 0 o n a) f = ∫ x, cmb r m (c+2) o n a x * f x := by
  unfold cmb
  --> ⊢ form₁ (VV r (c + 1)) (fun x => ∑ u ∈ range n, a u * raw r m 0 (o + u) x) f = ∫ (x : Space), (∑ u ∈ range n, a u * raw r m (c + 2) (o + u) x) * f x
  rw [form₁_sum (by fun_prop) _ _ (fun _ _ => raw_t ..) hf]
  --> ⊢ ∑ i ∈ range n, a i * form₁ (VV r (c + 1)) (raw r m 0 (o + i)) f = …
  simp (disch := fun_prop) only [raw2 F hr _ _ _ hf, sum_mul, mul_assoc, integral_finsetSum, integral_const_mul]
lemma orb_cmb (m i) : orb r m i = cmb r (mz m) 0 (po r (ab m) 0) (pn r (ab m) 0) (OU r (ab m) i) := by
  ext x; /-> x : Space  ⊢ orb r m i x = cmb r (mz m) 0 (po r (ab m) 0) (pn r (ab m) 0) (OU r (ab m) i) x -/ simp only [orb, cmb, Rr, mul_sum, raw0 F hr _ _ two_pos, mul_left_comm]
structure OK (r p : ℕ) : Prop where
  m : ab (om r p) < 5
  i : oi r p < nor r (ab (om r p))
  id : oid r (om r p) (oi r p) = p
  b : ob r p < no r
  bb : ob r (ob r p) = p
  bm : om r (ob r p) + om r p = 18
  bi : oi r (ob r p) = oi r p
lemma ok {p} (h : p < no r) : OK r p := by
  obtain ⟨a,b,c,d,e,f,g⟩ := F.2.2.1 r hr p h
  --> a : ab (om r p) < 5;  b : oi r p < nor r (ab (om r p));  c : oid r (om r p) (oi r p) = p
  --> d : ob r p < no r;  e : ob r (ob r p) = p;  f : om r (ob r p) + om r p = 18
  --> g : oi r (ob r p) = oi r p
  exact ⟨a,b,c,d,e,f,g⟩
lemma fo_on : ∀ p < no r, ∀ q < no r, ∫ x, fo r p x * fo r q x = if p = q then 1 else 0 := by
  intro p hp q hq
  --> p : ℕ;  hp : p < no r;  q : ℕ;  hq : q < no r
  have a := ok F hr hp; have b := ok F hr hq
  --> a : OK r p;  b : OK r q
  simp only [fo, orb_cmb F hr]
  --> ⊢ ∫ (x : Space), cmb r (mz (om r p)) 0 (po r (ab (om r p)) 0) (pn r (ab (om r p)) 0) (OU r (ab (om r p)) (oi r p)) x * cmb r (mz (om r q)) 0 (po r (ab (om r q)) 0) (pn r (ab (om r q)) 0) (OU r (ab (om r q)) (oi r q)) x = if p = q then 1 else 0
  by_cases e : om r q = om r p
  --> e : om r q = om r p
  · have k : p = q ↔ oi r p = oi r q := ⟨fun h => h ▸ rfl, fun h => by rw [← a.id, h, ← e, b.id]⟩
    have bi := b.i
    --> bi : oi r q < nor r (ab (om r q))
    simp only [e, k] at bi ⊢
    --> bi : oi r q < nor r (ab (om r p))
    --> ⊢ ∫ (x : Space), … * cmb r (mz (om r p)) 0 (po r (ab (om r p)) 0) (pn r (ab (om r p)) 0) (OU r (ab (om r p)) (oi r q)) x = if oi r p = oi r q then 1 else 0
    have := orbitals_of_gramSchmidt (n := nor r (ab (om r p))) (M := pn r (ab (om r p)) 0) (b := fun u => raw r (mz (om r p)) 0 (po r (ab (om r p)) 0 + u)) (U := OU r (ab (om r p)))
      (fun _ _ => raw_t ..) (SP r (ab (om r p))) (oc r (ab (om r p))) (OW r (ab (om r p)))
      (fun u _ v _ => by rw [(raw_I ..).2]; /-> u : ℕ;  x✝¹ : u < pn r (ab (om r p)) 0;  v : ℕ;  x✝ : v < pn r (ab (om r p)) 0  ⊢ dz (mz (om r p)) (mz (om r p)) * GR r (mz (om r p)).natAbs 0 (po r (ab (om r p)) 0 + u) 0 (po r (ab (om r p)) 0 + v) = SP r (ab (om r p)) u v -/ simp [dz, SP_eq, SP_, mz_ab])
      (fun j hj i hi => by rw [OW, OO, if_neg (by omega)]) (fun i u => by rw [OU]) (F.2.1 r hr _ a.m)
    --> this : Orbitals (nor r (ab (om r p))) (combine (pn r (ab (om r p)) 0) (fun u => raw r (mz (om r p)) 0 (po r (ab (om r p)) 0 + u)) (OU r (ab (om r p))))
    exact this.overlap _ a.i _ bi
  --> e : ¬om r q = om r p
  · rw [cmb_I, dz, if_neg (by rw [mz_inj]; omega), if_neg (by rintro rfl; exact e rfl), zero_mul]
end NN
end
end

-- Module Leh
def Leh.Facts : Prop :=
  (∀ «r» : ℕ, «r» < (2 : ℕ) → (((0 : ℝ) < (Numerics.«tw» «r» (0 : ℕ))) ∧ (((0 : ℝ) < (Numerics.«tw» «r» (1 : ℕ))) ∧ (((0 : ℝ) < (Numerics.«dl» «r»)) ∧ (∀ «c» : ℕ, «c» < (2 : ℕ) → ((∑ «l» ∈ Finset.range (Numerics.«nL»), ((((2 : ℕ) * «l») + (1 : ℕ)) * (Numerics.«nnode» «r» «c» … (the rest restates the numerics in Lean)
section
noncomputable section
namespace NN
open QM Finset Numerics Real
lemma GG_eq (r m a b c d) : GG r m a b c d = GG_ r m a b c d := by unfold GG; ragged
lemma GX_eq (r m a b c d) : GX r m a b c d = GX_ r m a b c d := by unfold GX; ragged
lemma IP_eq (r m a b c d) : IP r m a b c d = IP_ r m a b c d := by unfold IP; ragged
lemma Ig_eq (r m a b c) : Ig r m a b c = Ig_ r m a b c := by unfold Ig; ragged

def TS : Submodule ℝ (Space → ℝ) where
  carrier := {f | Trial f}
  zero_mem' := Trial.zero
  add_mem' a b := Trial.add a b
  smul_mem' c _ h := Trial.pi_smul h c
def bil {Q} (h : IsForm (Trial (E := Space)) Q) : LinearMap.BilinForm ℝ TS :=
  have z (f : TS) : Q f 0 = 0 := by simpa using h.linear f f.2 1 0 0 h.zero h.zero
  have a (f g k : TS) : Q f (g+k : TS) = Q f g + Q f k := by simpa using h.linear f f.2 1 g k g.2 k.2
  have s (c : ℝ) (f g : TS) : Q f (c • g : TS) = c • Q f g := by simpa [z] using h.linear f f.2 c g 0 g.2 h.zero
  have y (f g : TS) := h.symm f g f.2 g.2
  LinearMap.mk₂ ℝ (fun f g => Q f g) (fun f g k => by rw [y, a, y k, y k]) (fun c f g => by rw [y, s, y]) a s
def ip : LinearMap.BilinForm ℝ TS := bil (Q := fun f g => ∫ x, f x * g x) (by simpa using isForm_potential (X := Space) (W := fun _ => 1) (by fun_prop))
lemma ip_eq (f g : TS) : ip f g = ∫ x, f.1 x * g.1 x := rfl
lemma ip_c (f g) : ip f g = ip g f := by simp only [ip_eq, mul_comm]
def qq (r c : ℕ) := bil (isL2Form_form₁ (v := VV r (c+1)) (by fun_prop)).toIsForm
lemma qq_c (r c f g) : qq r c f g = qq r c g f := form₁_comm
def vec (r m y a : ℕ) : TS := ⟨cmb r (mz m) (vf r (ab m) y a) (po r (ab m) (min (vf r (ab m) y a) 1)) (pn r (ab m) (min (vf r (ab m) y a) 1)) (vc r (ab m) y a), cmb_t ..⟩
lemma GR_c (r m c x d y) : GR r m c x d y = GR r m d y c x := by
  have a := (raw_I r (m:ℕ) (m:ℕ) c x d y).2
  --> a : ∫ (x_1 : Space), (fun x_2 => raw r (↑m) c x x_2 * raw r (↑m) d y x_2) x_1 = dz ↑m ↑m * GR r (↑m).natAbs c x d y
  have b := (raw_I r (m:ℕ) (m:ℕ) d y c x).2
  --> b : ∫ (x_1 : Space), (fun x_2 => raw r (↑m) d y x_2 * raw r (↑m) c x x_2) x_1 = dz ↑m ↑m * GR r (↑m).natAbs d y c x
  simp only [dz, if_true, one_mul, Int.natAbs_natCast] at a b
  --> a : ∫ (x_1 : Space), raw r (↑m) c x x_1 * raw r (↑m) d y x_1 = GR r m c x d y
  --> b : ∫ (x_1 : Space), raw r (↑m) d y x_1 * raw r (↑m) c x x_1 = GR r m d y c x
  rw [← a, ← b]; /-> ⊢ ∫ (x_1 : Space), raw r (↑m) c x x_1 * raw r (↑m) d y x_1 = ∫ (x_1 : Space), raw r (↑m) d y x_1 * raw r (↑m) c x x_1 -/ simp only [mul_comm]
lemma GS_eq {r m c u d v} (a : u < pn r m (min c 1)) (b : v < pn r m (min d 1)) : GS r m c u d v = GR r m c (po r m (min c 1) + u) d (po r m (min d 1) + v) := by
  rw [GS]; split_ifs with h
  --> h : u ≤ v  ⊢ GG r m c u d v = GR r m c (po r m (min c 1) + u) d (po r m (min d 1) + v)
  · rw [GG_eq, GG_, if_pos ⟨h, a, b⟩]
  --> h : ¬u ≤ v  ⊢ GG r m d v c u = GR r m c (po r m (min c 1) + u) d (po r m (min d 1) + v)
  · rw [GG_eq, GG_, if_pos ⟨by omega, b, a⟩, GR_c]
lemma ip_vec (r m n y a z b) : ip (vec r m y a) (vec r n z b) = if m = n then IP r (ab m) y a z b else 0 := by
  refine (cmb_I ..).trans ?_
  --> ⊢ dz (mz m) (mz n) * ∑ u ∈ range (pn r (ab m) (min (vf r (ab m) y a) 1)), vc r (ab m) y a u * ∑ v ∈ range (pn r (ab n) (min (vf r (ab n) z b) 1)), GR r (mz m).natAbs (vf r (ab m) y a) (po r (ab m) (min (vf r (ab m) y a) 1) + u) (vf r (ab n) z b) (po r (ab n) (min (vf r (ab n) z b) 1) + v) * vc r (ab n) z b v = …
  simp only [dz, mz_inj]; split_ifs with h
  --> h : m = n  ⊢ 1 * … = IP r (ab m) y a z b
  · subst h; simp only [one_mul, IP_eq, IP_, GX_eq, GX_, mz_ab]
    --> ⊢ ∑ x ∈ …, vc r (ab m) y a x * ∑ x_1 ∈ range (pn r (ab m) (min (vf r (ab m) z b) 1)), GR r (ab m) (vf r (ab m) y a) (… + x) (vf r (ab m) z b) (po r (ab m) (min (vf r (ab m) z b) 1) + x_1) * vc r (ab m) z b x_1 = ∑ x ∈ range (pn r (ab m) (min (vf r (ab m) y a) 1)), vc r (ab m) y a x * ∑ v ∈ range (pn r (ab m) (min (vf r (ab m) z b) 1)), GS r (ab m) (vf r (ab m) y a) x (vf r (ab m) z b) v * vc r (ab m) z b v
    exact sum_congr rfl fun u hu => congrArg _ (sum_congr rfl fun v hv => by rw [GS_eq (mem_range.1 hu) (mem_range.1 hv)])
  --> h : ¬m = n
  --> ⊢ 0 * ∑ u ∈ range (pn r (ab m) (min (vf r (ab m) y a) 1)), vc r (ab m) y a u * ∑ v ∈ range (pn r (ab n) (min (vf r (ab n) z b) 1)), GR r (mz m).natAbs (vf r (ab m) y a) (po r (ab m) (min (vf r (ab m) y a) 1) + u) (vf r (ab n) z b) (po r (ab n) (min (vf r (ab n) z b) 1) + v) * vc r (ab n) z b v = 0
  · simp

lemma lehS {ι : Type} [Inhabited ι] [DecidableEq ι] {Q} (h : IsForm (Trial (E := Space)) Q) (s : Finset ι) (I : IndexLE Trial (fun f => Q f f) s.card) (u : ι → TS)
    (N : ∀ c : ι → ℝ, 0 ≤ ∑ i ∈ s, ∑ j ∈ s, c i * (-Q (u i) (u j) - if i = j then 1 else 0) * c j) (f : TS) : 0 ≤ Q f f + ∑ i ∈ s, Q (u i) f^2 := by
  let e (i : ℕ) : ι := if h : i < s.card then s.equivFin.symm ⟨i,h⟩ else default
  have S (F : ι → ℝ) : ∑ i ∈ s, F i = ∑ i : Fin s.card, F (s.equivFin.symm i) := by rw [← sum_coe_sort, ← s.equivFin.symm.sum_comp]
  have := h.finite_rank_le (u := fun i => (u (e i)).1) (d := fun _ => 1) I (fun i _ => (u _).2) (by simp) (fun x => by
    --> x : ℕ → ℝ
    have := N fun i => if h : i ∈ s then x (s.equivFin ⟨i,h⟩) else 0
    --> this : 0 ≤ ∑ i ∈ s, ∑ j ∈ s, (if h : i ∈ s then x ↑(s.equivFin ⟨i, h⟩) else 0) * (-Q ↑(u i) ↑(u j) - if i = j then 1 else 0) * if h : j ∈ s then x ↑(s.equivFin ⟨j, h⟩) else 0
    simp only [S] at this
    --> this : 0 ≤ ∑ i, ∑ i_1, (if h : ↑(s.equivFin.symm i) ∈ s then x ↑(s.equivFin ⟨↑(s.equivFin.symm i), h⟩) else 0) * (-Q ↑(u ↑(s.equivFin.symm i)) ↑(u ↑(s.equivFin.symm i_1)) - if ↑(s.equivFin.symm i) = ↑(s.equivFin.symm i_1) then 1 else 0) * if h : ↑(s.equivFin.symm i_1) ∈ s then x ↑(s.equivFin ⟨↑(s.equivFin.symm i_1), h⟩) else 0
    simpa [sum_range, e, Fin.ext_iff] using this) f f.2
  --> this : 0 ≤ Q ↑f ↑f + ∑ i ∈ range #s, Q ↑(u (e i)) ↑f ^ 2 / 1
  rw [S]; /-> ⊢ 0 ≤ Q ↑f ↑f + ∑ i, Q ↑(u ↑(s.equivFin.symm i)) ↑f ^ 2 -/ simpa [sum_range, e] using this

variable (F : One.Facts) (R : Rad.Facts) (G : Leh.Facts) {r : ℕ} (hr : r < 2)
include F hr
lemma qq_u (m a f) {c} (hc : c < 2) : qq r c (vec r m 2 a) f = ip (vec r m (c+3) a) f := by
  have := cmb2 F (r := r) (by omega) (mz m) (po r (ab m) 1) (pn r (ab m) 1) (uc r (ab m) a) c f.2
  --> this : form₁ (VV r (c + 1)) (cmb r (mz m) 0 (po r (ab m) 1) (pn r (ab m) 1) (uc r (ab m) a)) ↑f = ∫ (x : Space), cmb r (mz m) (c + 2) (po r (ab m) 1) (pn r (ab m) 1) (uc r (ab m) a) x * ↑f x
  rw [← cmb1 F (by omega)] at this
  --> this : form₁ (VV r (c + 1)) (cmb r (mz m) 1 (po r (ab m) 1) (pn r (ab m) 1) (uc r (ab m) a)) ↑f = …
  interval_cases c <;> exact this
lemma qq_l (m a f) (h : nor r (ab m) ≤ a) : qq r (ek r (ab m) a % 2) (vec r m 1 a) f = ip (vec r m 0 a) f := by
  have := cmb2 F (r := r) (by omega) (mz m) (po r (ab m) 1) (pn r (ab m) 1) (ec r (ab m) a) (ek r (ab m) a % 2) f.2
  --> this : form₁ (VV r (ek r (ab m) a % 2 + 1)) (cmb r (mz m) 0 (po r (ab m) 1) (pn r (ab m) 1) (ec r (ab m) a)) ↑f = ∫ (x : Space), cmb r (mz m) (ek r (ab m) a % 2 + 2) (po r (ab m) 1) (pn r (ab m) 1) (ec r (ab m) a) x * ↑f x
  rw [← cmb1 F (by omega)] at this
  --> this : form₁ (VV r (ek r (ab m) a % 2 + 1)) (cmb r (mz m) 1 (po r (ab m) 1) (pn r (ab m) 1) (ec r (ab m) a)) ↑f = …
  refine Eq.trans this ?_
  --> ⊢ ∫ (x : Space), cmb r (mz m) (ek r (ab m) a % 2 + 2) (po r (ab m) 1) (pn r (ab m) 1) (ec r (ab m) a) x * ↑f x = (ip (vec r m 0 a)) f
  rw [ip_eq]; unfold vec vc; /-> ⊢ … = ∫ (x : Space), ↑⟨cmb r (mz m) (vf r (ab m) 0 a) (po r (ab m) (min (vf r (ab m) 0 a) 1)) (pn r (ab m) (min (vf r (ab m) 0 a) 1)) fun u => if 0 = 0 ∧ a < nor r (ab m) then OU r (ab m) a u else if 0 < 2 then ec r (ab m) a u else uc r (ab m) a u, ⋯⟩ x * ↑f x -/ simp [vf, h.not_gt]
include R G
lemma leh1 {c} (hc : c < 2) (f : TS) : 0 ≤ qq r c f f + ∑ m ∈ range 19, ∑ a ∈ range (ne r (ab m)) with nor r (ab m) ≤ a ∧ ek r (ab m) a % 2 = c, ip (vec r m 0 a) f^2 := by
  let s (m) := {a ∈ range (ne r (ab m)) | nor r (ab m) ≤ a ∧ ek r (ab m) a % 2 = c}
  have q (m a) (h : a ∈ s m) (f : TS) : form₁ (VV r (c+1)) (vec r m 1 a) f = ip (vec r m 0 a) f := by
    obtain ⟨k, e⟩ := (mem_filter.1 h).2; rw [← e]; /-> k : nor r (ab m) ≤ a;  e : ek r (ab m) a % 2 = c  ⊢ form₁ (VV r (ek r (ab m) a % 2 + 1)) ↑(vec r m 1 a) ↑f = (ip (vec r m 0 a)) f -/ exact qq_l F hr m a f k
  have := lehS (isL2Form_form₁ (v := VV r (c+1)) (by fun_prop)).toIsForm ((range 19).sigma s) (by
    --> ⊢ IndexLE Trial (fun f => form₁ (VV r (c + 1)) f f) #((range 19).sigma s)
    simp only [card_sigma, s, card_filter]; rw [← (G.1 r hr).2.2.2 c hc]; exact rad_count R hr hc _) (fun i => vec r i.1 1 i.2) (fun x => by
    --> x : (_ : ℕ) × ℕ → ℝ
    --> ⊢ 0 ≤ ∑ i ∈ (range 19).sigma s, ∑ j ∈ (range 19).sigma s, x i * (-form₁ (VV r (c + 1)) ↑(vec r i.fst 1 i.snd) ↑(vec r j.fst 1 j.snd) - if i = j then 1 else 0) * x j
    simp only [sum_sigma]; refine sum_nonneg fun m hm => ?_
    --> m : ℕ;  hm : m ∈ range 19
    --> ⊢ 0 ≤ ∑ x_1 ∈ s m, ∑ x_2 ∈ range 19, ∑ x_3 ∈ s x_2, x ⟨m, x_1⟩ * (-form₁ (VV r (c + 1)) ↑(vec r m 1 x_1) ↑(vec r x_2 1 x_3) - if ⟨m, x_1⟩ = ⟨x_2, x_3⟩ then 1 else 0) * x ⟨x_2, x_3⟩
    refine (psd_reindex (G.2.1 r hr (ab m) (by have := mem_range.1 hm; unfold ab; omega)) (s m) id (fun a h => mem_range.1 (mem_filter.1 h).1) fun a => x ⟨m,a⟩).trans_eq (sum_congr rfl fun a ha => ?_)
    --> a : ℕ;  ha : a ∈ s m
    --> ⊢ ∑ b ∈ s m, (x ⟨m, a⟩ * if nor r (ab m) ≤ id a ∧ nor r (ab m) ≤ id b ∧ ek r (ab m) (id a) % 2 = ek r (ab m) (id b) % 2 then -IP r (ab m) 0 (id a) 1 (id b) - if id a = id b then 1 else 0 else if id a = id b then 1 else 0) * x ⟨m, b⟩ = ∑ x_1 ∈ range 19, ∑ x_2 ∈ s x_1, x ⟨m, a⟩ * (-form₁ (VV r (c + 1)) ↑(vec r m 1 a) ↑(vec r x_1 1 x_2) - if ⟨m, a⟩ = ⟨x_1, x_2⟩ then 1 else 0) * x ⟨x_1, x_2⟩
    simp only [q m a ha, ip_vec]
    --> ⊢ … = ∑ x_1 ∈ range 19, ∑ x_2 ∈ s x_1, x ⟨m, a⟩ * ((-if m = x_1 then IP r (ab m) 0 a 1 x_2 else 0) - …) * x ⟨x_1, x_2⟩
    symm; rw [sum_eq_single_of_mem m hm fun n _ h => by simp [h.symm]]
    --> ⊢ ∑ x_1 ∈ s m, x ⟨m, a⟩ * ((-if m = m then IP r (ab m) 0 a 1 x_1 else 0) - if ⟨m, a⟩ = ⟨m, x_1⟩ then 1 else 0) * x ⟨m, x_1⟩ = …
    exact sum_congr rfl fun b hb => by simp [(mem_filter.1 ha).2, (mem_filter.1 hb).2]) f
  --> this : 0 ≤ form₁ (VV r (c + 1)) ↑f ↑f + ∑ i ∈ (range 19).sigma s, form₁ (VV r (c + 1)) ↑(vec r i.fst 1 i.snd) ↑f ^ 2
  rw [sum_sigma] at this
  --> this : 0 ≤ form₁ (VV r (c + 1)) ↑f ↑f + ∑ a ∈ range 19, ∑ s ∈ s a, form₁ (VV r (c + 1)) ↑(vec r ⟨a, s⟩.fst 1 ⟨a, s⟩.snd) ↑f ^ 2
  exact this.trans_eq (congrArg _ (sum_congr rfl fun m _ => sum_congr rfl fun a ha => by rw [q m a ha]))
lemma leh2 (f : TS) : ∑ m ∈ range 19, quad (ne r (ab m)) (LB r (ab m)) (fun a => ip (vec r m 0 a) f) ≤ tw r 0 * qq r 0 f f + tw r 1 * qq r 1 f f + dl r * ip f f := by
  obtain ⟨t0, t1, d0, -⟩ := G.1 r hr
  --> t0 : 0 < tw r 0;  t1 : 0 < tw r 1;  d0 : 0 < dl r
  obtain ⟨y, hy⟩ : ∃ y : ℕ → ℕ → ℝ, ∀ m a, ip (vec r m 0 a) f = y m a := ⟨_, fun _ _ => rfl⟩
  let C (v : ℕ → ℕ → TS) := ∑ m ∈ range 19, ∑ a ∈ range (ne r (ab m)), y m a • v m a
  let S (M : ℕ → ℕ → ℕ → ℝ) := ∑ m ∈ range 19, quad (ne r (ab m)) (M (ab m)) (y m)
  have CL (B : LinearMap.BilinForm ℝ TS) (v g) : B (C v) g = ∑ m ∈ range 19, ∑ a ∈ range (ne r (ab m)), y m a * B (v m a) g := by
    simp only [C, map_sum, LinearMap.sum_apply, map_smul, LinearMap.smul_apply, smul_eq_mul]
  have CR {v m g} {M : ℕ → ℝ} (hm : m ∈ range 19) (h : ∀ n b, ip g (v n b) = if m = n then M b else 0) : ip g (C v) = ∑ b ∈ range (ne r (ab m)), M b * y m b := by
    simp only [C, map_sum, map_smul, h, smul_eq_mul, mul_ite, mul_zero, sum_ite_irrel, sum_const_zero, sum_ite_eq, hm, if_true, mul_comm]
  have CC (v w) (M : ℕ → ℕ → ℕ → ℝ) (h : ∀ m a n b, ip (v m a) (w n b) = if m = n then M (ab m) a b else 0) : ip (C v) (C w) = S M := by
    rw [CL]; refine sum_congr rfl fun m hm => sum_congr rfl fun a _ => ?_
    --> m : ℕ;  hm : m ∈ range 19;  a : ℕ;  x✝ : a ∈ range (ne r (ab m))
    --> ⊢ y m a * (ip (v m a)) (C w) = ∑ j ∈ range (ne r (ab m)), y m a * M (ab m) a j * y m j
    rw [CR hm (h m a), mul_sum]; /-> ⊢ ∑ i ∈ range (ne r (ab m)), y m a * (M (ab m) a i * y m i) = … -/ simp only [mul_assoc]
  let h (m a) := tw r 0 • vec r m 3 a + tw r 1 • vec r m 4 a
  let g (m a) := ∑ k ∈ range (ne r (ab m)), NC r (ab m) a k • vec r m 0 k - h m a
  have ih (z m a n b) : ip (vec r m z a) (h n b) = if m = n then Ih r (ab m) z a b else 0 := by
    simp only [h, map_add, map_smul, ip_vec, Ih]; /-> ⊢ ((tw r 0 • if m = n then IP r (ab m) z a 3 b else 0) + tw r 1 • if m = n then IP r (ab m) z a 4 b else 0) = if m = n then tw r 0 * IP r (ab m) z a 3 b + tw r 1 * IP r (ab m) z a 4 b else 0 -/ split_ifs <;> simp
  have ig (z m a n b) : ip (vec r m z a) (g n b) = if m = n then Ig r (ab m) z a b else 0 := by
    simp only [g, map_sub, map_sum, map_smul, ih, ip_vec, Ig_eq, Ig_]; /-> ⊢ ((∑ x ∈ range (ne r (ab n)), NC r (ab n) b x • if m = n then IP r (ab m) z a 0 x else 0) - if m = n then Ih r (ab m) z a b else 0) = if m = n then ∑ k ∈ range (ne r (ab m)), NC r (ab m) b k * IP r (ab m) z a 0 k - Ih r (ab m) z a b else 0 -/ split_ifs with e <;> simp [e]
  have gl (m a k) : ip (g m a) k = ∑ b ∈ range (ne r (ab m)), NC r (ab m) a b * ip (vec r m 0 b) k - ip (h m a) k := by simp [g]
  have hl (m a k) : ip (h m a) k = tw r 0 * ip (vec r m 3 a) k + tw r 1 * ip (vec r m 4 a) k := by simp [h]
  have e1 := CC g g (Igg r) fun m a n b => by simp only [gl, hl, ig, Igg]; /-> m a n b : ℕ  ⊢ (∑ x ∈ range (ne r (ab m)), NC r (ab m) a x * if m = n then Ig r (ab m) 0 x b else 0) - ((tw r 0 * if m = n then Ig r (ab m) 3 a b else 0) + tw r 1 * if m = n then Ig r (ab m) 4 a b else 0) = if m = n then ∑ k ∈ range (ne r (ab m)), NC r (ab m) a k * Ig r (ab m) 0 k b - (tw r 0 * Ig r (ab m) 3 a b + tw r 1 * Ig r (ab m) 4 a b) else 0 -/ split_ifs <;> simp
  --> e1 : (ip (C g)) (C g) = S (Igg r)
  have e2 := CC (vec r · 2) h (Ih r · 2) (ih 2)
  --> e2 : (ip (C fun x => vec r x 2)) (C h) = S fun x => Ih r x 2
  have e3 (k) : tw r 0 * qq r 0 (C (vec r · 2)) k + tw r 1 * qq r 1 (C (vec r · 2)) k = ip (C h) k := by
    simp only [CL, hl, qq_u F hr _ _ _ two_pos, qq_u F hr _ _ _ one_lt_two, mul_sum, ← sum_add_distrib]
    --> ⊢ ∑ x ∈ range 19, ∑ x_1 ∈ range (ne r (ab x)), (tw r 0 * (y x x_1 * (ip (vec r x (0 + 3) x_1)) k) + tw r 1 * (y x x_1 * (ip (vec r x (1 + 3) x_1)) k)) = ∑ x ∈ range 19, ∑ x_1 ∈ range (ne r (ab x)), y x x_1 * (tw r 0 * (ip (vec r x 3 x_1)) k + tw r 1 * (ip (vec r x 4 x_1)) k)
    exact sum_congr rfl fun _ _ => sum_congr rfl fun _ _ => by ring
  have e4 : ip (C g) f = S (NC r) - ip (C h) f := by
    simp only [CL, gl, hy, S, quad, mul_sub, sum_sub_distrib, mul_sum, mul_assoc]
  have p1 : 0 ≤ tw r 0 * qq r 0 (f - C (vec r · 2)) (f - C (vec r · 2)) + tw r 1 * qq r 1 (f - C (vec r · 2)) (f - C (vec r · 2)) +
      S fun m a b => ∑ i ∈ range (ne r m), ewt r m i * (DD r m i a * DD r m i b) := by
    refine (add_nonneg (mul_nonneg t0.le (leh1 F R G hr two_pos (f - C (vec r · 2)))) (mul_nonneg t1.le (leh1 F R G hr one_lt_two (f - C (vec r · 2))))).trans_eq ?_
    rw [mul_add, mul_add, add_add_add_comm]; congr 1
    --> ⊢ tw r 0 * ∑ m ∈ range 19, ∑ a ∈ range (ne r (ab m)) with nor r (ab m) ≤ a ∧ ek r (ab m) a % 2 = 0, (ip (vec r m 0 a)) (f - C fun x => vec r x 2) ^ 2 + tw r 1 * ∑ m ∈ range 19, ∑ a ∈ range (ne r (ab m)) with nor r (ab m) ≤ a ∧ ek r (ab m) a % 2 = 1, (ip (vec r m 0 a)) (f - C fun x => vec r x 2) ^ 2 = …
    simp only [sum_filter, mul_sum, ← sum_add_distrib, S, quad_sum]
    refine sum_congr rfl fun m hm => sum_congr rfl fun i hi => ?_
    --> m : ℕ;  hm : m ∈ range 19;  i : ℕ;  hi : i ∈ range (ne r (ab m))
    --> ⊢ ((tw r 0 * if nor r (ab m) ≤ i ∧ ek r (ab m) i % 2 = 0 then (ip (vec r m 0 i)) (f - C fun x => vec r x 2) ^ 2 else 0) + tw r 1 * if nor r (ab m) ≤ i ∧ ek r (ab m) i % 2 = 1 then (ip (vec r m 0 i)) (f - C fun x => vec r x 2) ^ 2 else 0) = quad (ne r (ab m)) (fun i_1 j => ewt r (ab m) i * (DD r (ab m) i i_1 * DD r (ab m) i j)) (y m)
    rw [quad_mul, quad_outer, map_sub, hy, CR hm fun n b => ip_vec r m n 0 i 2 b]
    --> ⊢ ((tw r 0 * if … then (y m i - ∑ b ∈ range (ne r (ab m)), IP r (ab m) 0 i 2 b * y m b) ^ 2 else 0) + tw r 1 * if … then (y m i - ∑ b ∈ range (ne r (ab m)), IP r (ab m) 0 i 2 b * y m b) ^ 2 else 0) = ewt r (ab m) i * ((∑ i_1 ∈ range (ne r (ab m)), DD r (ab m) i i_1 * y m i_1) * ∑ i_1 ∈ range (ne r (ab m)), DD r (ab m) i i_1 * y m i_1)
    have : ∑ a ∈ range (ne r (ab m)), DD r (ab m) i a * y m a = y m i - ∑ a ∈ range (ne r (ab m)), IP r (ab m) 0 i 2 a * y m a := by
      simp [DD, sub_mul, mem_range.1 hi]
    rw [this, ewt]
    --> ⊢ … = (if i < nor r (ab m) then 0 else tw r (ek r (ab m) i % 2)) * ((y m i - ∑ a ∈ range (ne r (ab m)), IP r (ab m) 0 i 2 a * y m a) * (y m i - ∑ a ∈ range (ne r (ab m)), IP r (ab m) 0 i 2 a * y m a))
    rcases Nat.mod_two_eq_zero_or_one (ek r (ab m) i) with e|e <;> rcases lt_or_ge i (nor r (ab m)) with k|k <;>
      first | simp [e, k, k.not_ge, sq] | simp [e, k, k.not_gt, sq]
  have p2 : 0 ≤ dl r * ip f f - 2 * ip (C g) f + 1 / dl r * ip (C g) (C g) := by
    have : 0 ≤ ip (dl r • f - C g) (dl r • f - C g) := integral_nonneg fun _ => mul_self_nonneg _
    refine (div_nonneg this d0.le).trans_eq ?_
    --> ⊢ (ip (dl r • f - C g)) (dl r • f - C g) / dl r = …
    simp only [map_sub, map_smul, LinearMap.sub_apply, LinearMap.smul_apply, smul_eq_mul, ip_c f (C g)]; field_simp; /-> ⊢ dl r * (dl r * (ip f) f - (ip (C g)) f) - (dl r * (ip (C g)) f - (ip (C g)) (C g)) = dl r * (dl r * (ip f) f - (ip (C g)) f * 2) + (ip (C g)) (C g) -/ ring
  have a := e3 f; have b := e3 (C (vec r · 2))
  --> a : tw r 0 * ((qq r 0) (C fun x => vec r x 2)) f + tw r 1 * ((qq r 1) (C fun x => vec r x 2)) f = (ip (C h)) f
  --> b : tw r 0 * ((qq r 0) (C fun x => vec r x 2)) (C fun x => vec r x 2) + tw r 1 * ((qq r 1) (C fun x => vec r x 2)) (C fun x => vec r x 2) = (ip (C h)) (C fun x => vec r x 2)
  rw [ip_c, e2] at b
  --> b : … = S fun x => Ih r x 2
  rw [e1, e4] at p2
  --> p2 : 0 ≤ dl r * (ip f) f - 2 * (S (NC r) - (ip (C h)) f) + 1 / dl r * S (Igg r)
  simp only [map_sub, LinearMap.sub_apply, qq_c r _ f (C _)] at p1
  --> p1 : 0 ≤ tw r 0 * (((qq r 0) f) f - ((qq r 0) (C fun x => vec r x 2)) f - (((qq r 0) (C fun x => vec r x 2)) f - ((qq r 0) (C fun x => vec r x 2)) (C fun x => vec r x 2))) + tw r 1 * (((qq r 1) f) f - ((qq r 1) (C fun x => vec r x 2)) f - (((qq r 1) (C fun x => vec r x 2)) f - ((qq r 1) (C fun x => vec r x 2)) (C fun x => vec r x 2))) + …
  unfold LB
  --> ⊢ (∑ m ∈ range 19, quad (ne r (ab m)) (fun a b => 2 * NC r (ab m) a b - Ih r (ab m) 2 a b - ∑ i ∈ range (ne r (ab m)), ewt r (ab m) i * (DD r (ab m) i a * DD r (ab m) i b) - 1 / dl r * Igg r (ab m) a b) fun a => (ip (vec r m 0 a)) f) ≤ …
  simp only [hy, quad_sub, quad_mul, sum_sub_distrib, ← mul_sum]
  --> ⊢ ((((2 * ∑ i ∈ range 19, quad (ne r (ab i)) (NC r (ab i)) fun a => y i a) - ∑ x ∈ range 19, quad (ne r (ab x)) (Ih r (ab x) 2) fun a => y x a) - ∑ x ∈ range 19, quad (ne r (ab x)) (fun i j => ∑ i_1 ∈ range (ne r (ab x)), ewt r (ab x) i_1 * (DD r (ab x) i_1 i * DD r (ab x) i_1 j)) fun a => y x a) - 1 / dl r * ∑ i ∈ range 19, quad (ne r (ab i)) (Igg r (ab i)) fun a => y i a) ≤ …
  simp only [S] at p1 p2 b
  --> p2 : 0 ≤ dl r * (ip f) f - 2 * (∑ m ∈ range 19, quad (ne r (ab m)) (NC r (ab m)) (y m) - (ip (C h)) f) + 1 / dl r * ∑ m ∈ range 19, quad (ne r (ab m)) (Igg r (ab m)) (y m)
  --> p1 : 0 ≤ … + ∑ x ∈ range 19, quad (ne r (ab x)) (fun a b => ∑ i ∈ range (ne r (ab x)), ewt r (ab x) i * (DD r (ab x) i a * DD r (ab x) i b)) (y x)
  --> b : … = ∑ x ∈ range 19, quad (ne r (ab x)) (Ih r (ab x) 2) (y x)
  linarith
lemma leh3 {f : Space → ℝ} (hf : Trial f) : ∑ p ∈ range (no r), ∑ q ∈ range (no r), hP r p q * ((∫ x, fo r p x * f x) * ∫ x, fo r q x * f x) ≤
    tw r 0 * form₁ (VV r 1) f f + tw r 1 * form₁ (VV r 2) f f + dl r * ∫ x, f x * f x := by
  have r4 : r < 4 := by omega
  refine le_trans ?_ (leh2 F R G hr ⟨f, hf⟩)
  --> ⊢ … ≤ ∑ m ∈ range 19, quad (ne r (ab m)) (LB r (ab m)) fun a => (ip (vec r m 0 a)) ⟨f, hf⟩
  refine le_of_eq_of_le ?_ (sum_le_sum fun m hm => quad_le (G.2.2.1 r hr (ab m) (by have := mem_range.1 hm; unfold ab; omega)) _)
  --> ⊢ … = ∑ i ∈ range 19, quad (ne r (ab i)) (hZ r (ab i)) fun a => (ip (vec r i 0 a)) ⟨f, hf⟩
  have g := G.2.2.2.1 r hr
  --> g : ∀ m < 19, nor r (ab m) ≤ ne r (ab m) ∧ ∀ a < nor r (ab m), oid r m a < no r ∧ om r (oid r m a) = m ∧ oi r (oid r m a) = a
  have S (K : ℕ → ℕ → ℝ) : ∑ p ∈ range (no r), K (om r p) (oi r p) = ∑ m ∈ range 19, ∑ a ∈ range (ne r (ab m)), if a < nor r (ab m) then K m a else 0 := by
    simp only [← sum_filter]; rw [sum_sigma']
    --> ⊢ … = ∑ x ∈ (range 19).sigma fun x => {a ∈ range (ne r (ab x)) | a < nor r (ab x)}, K x.fst x.snd
    apply sum_nbij' (fun p => ⟨om r p, oi r p⟩) (fun x => oid r x.1 x.2) <;> simp only [mem_sigma, mem_filter, mem_range]
    --> ⊢ ∀ a < no r, om r a < 19 ∧ oi r a < ne r (ab (om r a)) ∧ oi r a < nor r (ab (om r a))
    · intro p h; have o := ok F r4 h
      --> p : ℕ;  h : p < no r;  o : OK r p
      --> ⊢ om r p < 19 ∧ oi r p < ne r (ab (om r p)) ∧ oi r p < nor r (ab (om r p))
      have l : om r p < 19 := by have := o.bm; /-> this : om r (ob r p) + om r p = 18 -/ omega
      exact ⟨l, o.i.trans_le (g _ l).1, o.i⟩
    --> ⊢ ∀ (a : (_ : ℕ) × ℕ), a.fst < 19 ∧ a.snd < ne r (ab a.fst) ∧ a.snd < nor r (ab a.fst) → oid r a.fst a.snd < no r
    · exact fun x h => ((g _ h.1).2 _ h.2.2).1
    --> ⊢ ∀ a < no r, oid r (om r a) (oi r a) = a
    · exact fun p h => (ok F r4 h).id
    --> ⊢ ∀ (a : (_ : ℕ) × ℕ), a.fst < 19 ∧ a.snd < ne r (ab a.fst) ∧ a.snd < nor r (ab a.fst) → ⟨om r (oid r a.fst a.snd), oi r (oid r a.fst a.snd)⟩ = a
    · intro x h; /-> x : (_ : ℕ) × ℕ;  h : x.fst < 19 ∧ x.snd < ne r (ab x.fst) ∧ x.snd < nor r (ab x.fst)  ⊢ ⟨om r (oid r x.fst x.snd), oi r (oid r x.fst x.snd)⟩ = x -/ simp only [(g _ h.1).2 _ h.2.2]
    --> ⊢ ∀ a < no r, True
    · simp
  have v (m a) (h : a < nor r (ab m)) : ip (vec r m 0 a) ⟨f, hf⟩ = ∫ x, orb r m a x * f x := by
    rw [ip_eq, orb_cmb F r4]; unfold vec vc; /-> ⊢ ∫ (x : Space), ↑⟨cmb r (mz m) (vf r (ab m) 0 a) (po r (ab m) (min (vf r (ab m) 0 a) 1)) (pn r (ab m) (min (vf r (ab m) 0 a) 1)) fun u => if 0 = 0 ∧ a < nor r (ab m) then OU r (ab m) a u else if 0 < 2 then ec r (ab m) a u else uc r (ab m) a u, ⋯⟩ x * ↑⟨f, hf⟩ x = ∫ (x : Space), cmb r (mz m) 0 (po r (ab m) 0) (pn r (ab m) 0) (OU r (ab m) a) x * f x -/ simp [vf, h]
  refine (S fun m a => ∑ q ∈ range (no r), (if m = om r q then hY r (ab m) a (oi r q) else 0) * ((∫ x, orb r m a x * f x) * ∫ x, fo r q x * f x)).trans (sum_congr rfl fun m hm => sum_congr rfl fun a _ => ?_)
  --> m : ℕ;  hm : m ∈ range 19;  a : ℕ;  x✝ : a ∈ range (ne r (ab m))
  --> ⊢ (if a < nor r (ab m) then ∑ q ∈ range (no r), (if m = om r q then hY r (ab m) a (oi r q) else 0) * ((∫ (x : Space), orb r m a x * f x) * ∫ (x : Space), fo r q x * f x) else 0) = ∑ j ∈ range (ne r (ab m)), (fun a => (ip (vec r m 0 a)) ⟨f, hf⟩) a * hZ r (ab m) a j * (fun a => (ip (vec r m 0 a)) ⟨f, hf⟩) j
  split_ifs with ha
  --> ha : a < nor r (ab m)
  --> ⊢ ∑ q ∈ range (no r), (if m = om r q then hY r (ab m) a (oi r q) else 0) * ((∫ (x : Space), orb r m a x * f x) * ∫ (x : Space), fo r q x * f x) = ∑ j ∈ range (ne r (ab m)), (fun a => (ip (vec r m 0 a)) ⟨f, hf⟩) a * hZ r (ab m) a j * (fun a => (ip (vec r m 0 a)) ⟨f, hf⟩) j
  · refine (S fun n b => (if m = n then hY r (ab m) a b else 0) * ((∫ x, orb r m a x * f x) * ∫ x, orb r n b x * f x)).trans ?_
    --> ⊢ (∑ m_1 ∈ range 19, ∑ a_1 ∈ range (ne r (ab m_1)), if a_1 < nor r (ab m_1) then (if m = m_1 then hY r (ab m) a a_1 else 0) * ((∫ (x : Space), orb r m a x * f x) * ∫ (x : Space), orb r m_1 a_1 x * f x) else 0) = …
    rw [sum_eq_single_of_mem m hm fun n _ h => by simp [h.symm]]
    --> ⊢ (∑ a_1 ∈ range (ne r (ab m)), if a_1 < nor r (ab m) then (if m = m then hY r (ab m) a a_1 else 0) * ((∫ (x : Space), orb r m a x * f x) * ∫ (x : Space), orb r m a_1 x * f x) else 0) = …
    refine sum_congr rfl fun b _ => ?_
    --> b : ℕ;  x✝ : b ∈ range (ne r (ab m))
    --> ⊢ (if b < nor r (ab m) then (if m = m then hY r (ab m) a b else 0) * ((∫ (x : Space), orb r m a x * f x) * ∫ (x : Space), orb r m b x * f x) else 0) = … * hZ r (ab m) a b * … b
    by_cases hb : b < nor r (ab m) <;> simp [hZ, ha, hb, v]; /-> hb : b < nor r (ab m)  ⊢ hY r (ab m) a b * … = (∫ (x : Space), orb r m a x * f x) * hY r (ab m) a b * ∫ (x : Space), orb r m b x * f x -/ ring
  --> ha : ¬a < nor r (ab m)
  --> ⊢ 0 = ∑ j ∈ range (ne r (ab m)), (fun a => (ip (vec r m 0 a)) ⟨f, hf⟩) a * hZ r (ab m) a j * (fun a => (ip (vec r m 0 a)) ⟨f, hf⟩) j
  · simp [hZ, ha]
end NN
end
end

-- Module Eri
def Eri.Facts : Prop :=
  (∀ «r» : ℕ, «r» < (4 : ℕ) → (∀ «m» : ℕ, «m» < (9 : ℕ) → (∀ «h» : ℕ, «h» < (Numerics.«nh» «r» «m») → ((∀ «n» : ℕ, «n» < (Numerics.«yl» (Numerics.«hy» «r» «m» «h»)) → ((Numerics.«tp» «r» «m» (Numerics.«at_» «r» «m» (Numerics.«ys» (Numerics.«hy» «r» «m» «h») «n»))) = … (the rest restates the numerics in Lean)
section
noncomputable section
namespace NN
open QM Finset Numerics Real ComplexConjugate
lemma ZZ_eq (r m a b t) : ZZ r m a b t = ZZ_ r m a b t := by unfold ZZ; /-> ⊢ (if r = 0 then if m = 0 then ZZ_0_0 a b t else ZZ_ r m a b t else if r = 1 then if m = 0 then ZZ_1_0 a b t else ZZ_ r m a b t else if r = 2 then if m = 0 then ZZ_2_0 a b t else ZZ_ r m a b t else if r = 3 then if m = 0 then ZZ_3_0 a b t else ZZ_ r m a b t else ZZ_ r m a b t) = ZZ_ r m a b t -/ ragged
lemma TT_eq (r m a b t) : TT r m a b t = TT_ r m a b t := by unfold TT; ragged
lemma KA_eq (r m a b) : KA r m a b = KA_ r m a b := by unfold KA; ragged
lemma EE_eq (r m a b) : EE r m a b = EE_ r m a b := by unfold EE; ragged
lemma HA_eq (r m a b) : HA r m a b = HA_ r m a b := by
  unfold HA; repeat' (with_reducible refine ite_h (fun h => ?_) ?_; subst h)
  --> ⊢ HA_0_0 a b = HA_ 0 0 a b
  all_goals first | (with_reducible rfl) | (simp only [HA_, EE, KA, Nat.reduceEqDiff, ↓reduceIte]; rfl)
lemma KD_eq (r m a b) : KD r m a b = KD_ r m a b := by
  unfold KD; repeat' (with_reducible refine ite_h (fun h => ?_) ?_; subst h)
  --> ⊢ KD_0_0 a b = KD_ 0 0 a b
  all_goals first | (with_reducible rfl) | (simp only [KD_, HA, Nat.reduceEqDiff, ↓reduceIte]; rfl)
lemma HB_eq (r m a b) : HB r m a b = HB_ r m a b := by
  unfold HB; repeat' (with_reducible refine ite_h (fun h => ?_) ?_; subst h)
  --> ⊢ HB_0_0 a b = HB_ 0 0 a b
  all_goals first | (with_reducible rfl) | (simp only [HB_, EE, KD, Nat.reduceEqDiff, ↓reduceIte]; rfl)
lemma JJ_eq (r m a b) : JJ r m a b = JJ_ r m a b := by
  unfold JJ; repeat' (with_reducible refine ite_h (fun h => ?_) ?_; subst h)
  --> ⊢ JJ_0_0 a b = JJ_ 0 0 a b
  all_goals first | (with_reducible rfl) | (simp only [JJ_, HB, Nat.reduceEqDiff, ↓reduceIte]; rfl)
def HasC (f : Space × Space → ℂ) (v : ℝ) := Integrable f ∧ ∫ x, f x = v
lemma HasC.eq {f g a b} (h : HasC f a) (e : ∀ x, g x = f x) (e' : b = a) : HasC g b := by rwa [funext e, e']
lemma HasC.sum (s : Finset ℕ) (c : ℕ → ℝ) {f : ℕ → _} {a : ℕ → ℝ} (h : ∀ i ∈ s, HasC (f i) (a i)) : HasC (fun x => ∑ i ∈ s, c i * f i x) (∑ i ∈ s, c i * a i) :=
  ⟨integrable_finsetSum _ fun i hi => (h i hi).1.const_mul _, by
    --> ⊢ ∫ (x : Space × Space), (fun x => ∑ i ∈ s, ↑(c i) * f i x) x = ↑(∑ i ∈ s, c i * a i)
    rw [integral_finsetSum _ fun i hi => (h i hi).1.const_mul _]; push_cast; /-> ⊢ ∑ i ∈ s, ∫ (a : Space × Space), ↑(c i) * f i a = ∑ x ∈ s, ↑(c x) * ↑(a x) -/ exact sum_congr rfl fun i hi => by rw [integral_const_mul, (h i hi).2]⟩
lemma HasC.re {f a} (h : HasC f a) : HasI (fun x => (f x).re) a := ⟨h.1.re, (integral_re h.1).trans (by simp [h.2])⟩
lemma HasC.im {f a} (h : HasC f a) : HasI (fun x => (f x).im) 0 := ⟨h.1.im, (integral_im h.1).trans (by simp [h.2])⟩
def acl (r m a : ℕ) := pcl (qe (zp r (az r m a))) (qf (zp r (az r m a))) (tq r m (at_ r m a)) (zt r (az r m a))
def good (r m a : ℕ) := tp r m (at_ r m a) = zp r (az r m a)
def II (r : ℕ) (m n : ℤ) (f g : Space → ℝ) (v : ℝ) := HasC (fun x => W m x.1 * f x.1 * (W n x.2 * g x.2) * gs r 0 ‖x.1-x.2‖) (dz (m+n) 0 * v)
lemma KB_I (r) (m n : ℤ) {a b} (ha : good r m.natAbs a) (hb : good r n.natAbs b) (ho : m+n = 0 → ¬ zp r (az r m.natAbs a) < zp r (az r m.natAbs b)) : II r m n (acl r m.natAbs a) (acl r n.natAbs b) (KB r m.natAbs a b) := by
  have k (e f k i e' f' l j t) : HasC (fun x => W m x.1 * pcl e f k i x.1 * (W n x.2 * pcl e' f' l j x.2) * (exp (-ga r 0 t * ‖x.1-x.2‖^2) : ℝ))
      (dz (m+n) 0 * (zpre (ga r 0 t) (pp e f) (PP e f) (pp e' f') (PP e' f') * tint (ga r 0 t) m.natAbs (pp e f) k (pp e' f') l * zint (ga r 0 t) (pp e f) (PP e f) i (pp e' f') (PP e' f') j)) := by
    have g := ga_nn r 0 t
    --> g : 0 ≤ ga r 0 t
    have I := ((iW m (pcl_t e f k i)).mul_prod (iW n (pcl_t e' f' l j))).mul_bdd (g := fun x => ((exp (-ga r 0 t * ‖x.1-x.2‖^2) : ℝ) : ℂ)) (c := 1)
      (Continuous.aestronglyMeasurable (by fun_prop)) (.of_forall fun x => by rw [Complex.norm_real]; simp; /-> x : Space × Space  ⊢ 0 ≤ ga r 0 t * ‖x.1 - x.2‖ ^ 2 -/ positivity)
    --> I : Integrable (fun x => W m x.1 * ↑(pcl e f k i x.1) * (W n x.2 * ↑(pcl e' f' l j x.2)) * ↑(rexp (-ga r 0 t * ‖x.1 - x.2‖ ^ 2))) (volume.prod volume)
    refine ⟨I, (integral_prod _ I).trans ?_⟩
    --> ⊢ ∫ (x : Space) (y : Space), W m (x, y).1 * ↑(pcl e f k i (x, y).1) * (W n (x, y).2 * ↑(pcl e' f' l j (x, y).2)) * ↑(rexp (-ga r 0 t * ‖(x, y).1 - (x, y).2‖ ^ 2)) = ↑…
    simp only [mul_assoc (W m _ * _), integral_const_mul, pcl]
    --> ⊢ ∫ (x : Space), W m x * ↑(cloud (pp e f) (PP e f) k i x) * ∫ (a : Space), W n a * ↑(cloud (pp e' f') (PP e' f') l j a) * ↑(rexp (-ga r 0 t * ‖x - a‖ ^ 2)) = …
    rw [cloud2 (pp_pos ..) (pp_pos ..) g, dz]; /-> ⊢ (if m + n = 0 then ↑… else 0) = ↑((if m + n = 0 then 1 else 0) * (zpre (ga r 0 t) (pp e f) (PP e f) (pp e' f') (PP e' f') * tint (ga r 0 t) m.natAbs (pp e f) k (pp e' f') l * zint (ga r 0 t) (pp e f) (PP e f) i (pp e' f') (PP e' f') j)) -/ split_ifs <;> simp
  apply (HasC.sum (range (ng r 0)) (gc r 0) fun t _ => k (qe (zp r (az r m.natAbs a))) (qf (zp r (az r m.natAbs a))) (tq r m.natAbs (at_ r m.natAbs a)) (zt r (az r m.natAbs a))
    (qe (zp r (az r n.natAbs b))) (qf (zp r (az r n.natAbs b))) (tq r n.natAbs (at_ r n.natAbs b)) (zt r (az r n.natAbs b)) t).eq
  · intro x; simp only [gs, acl, Complex.ofReal_sum, mul_sum, Complex.ofReal_mul]; /-> x : Space × Space  ⊢ (long) -/ exact sum_congr rfl fun _ _ => by ring
  by_cases e : m+n = 0
  --> e : m + n = 0  ⊢ (long)
  · rw [show n.natAbs = m.natAbs by omega] at *
    --> hb : good r m.natAbs b  ⊢ (long)
    unfold good at ha hb
    --> ha : tp r m.natAbs (at_ r m.natAbs a) = zp r (az r m.natAbs a)
    --> hb : tp r m.natAbs (at_ r m.natAbs b) = zp r (az r m.natAbs b)  ⊢ (long)
    simp only [dz, if_pos e, one_mul, KB, TT_eq, TT_, ZZ_eq, ZZ_, ha, hb, if_neg (ho e), mul_assoc]
  --> e : ¬m + n = 0  ⊢ (long)
  · simp [dz, e]
lemma KA_I (r) (m n : ℤ) {a b} (ha : good r m.natAbs a) (hb : good r n.natAbs b) : II r m n (acl r m.natAbs a) (acl r n.natAbs b) (KA r m.natAbs a b) := by
  rw [KA_eq, KA_]; split_ifs with h
  --> h : zp r (az r m.natAbs a) < zp r (az r m.natAbs b)
  --> ⊢ II r m n (acl r m.natAbs a) (acl r n.natAbs b) (KB r m.natAbs b a)
  · have k := KB_I r n m hb ha fun e => by rw [show n.natAbs = m.natAbs by omega]; /-> e : n + m = 0  ⊢ ¬zp r (az r m.natAbs b) < zp r (az r m.natAbs a) -/ omega
    --> k : II r n m (acl r n.natAbs b) (acl r m.natAbs a) (KB r n.natAbs b a)
    refine HasC.eq ⟨k.1.swap, (integral_prod_swap _).trans k.2⟩ (fun x => by simp only [Function.comp, Prod.swap]; rw [norm_sub_rev]; ring) ?_
    --> ⊢ dz (m + n) 0 * KB r m.natAbs b a = dz (n + m) 0 * KB r n.natAbs b a
    rw [add_comm n]; by_cases e : m+n = 0
    --> e : m + n = 0  ⊢ dz (m + n) 0 * KB r m.natAbs b a = dz (m + n) 0 * KB r n.natAbs b a
    · rw [show n.natAbs = m.natAbs by omega]
    --> e : ¬m + n = 0  ⊢ dz (m + n) 0 * KB r m.natAbs b a = dz (m + n) 0 * KB r n.natAbs b a
    · simp [dz, e]
  --> h : ¬zp r (az r m.natAbs a) < zp r (az r m.natAbs b)
  --> ⊢ II r m n (acl r m.natAbs a) (acl r n.natAbs b) (KB r m.natAbs a b)
  · exact KB_I r m n ha hb fun _ => h
def den (r m c : ℕ) (x : Space) := rs x ^ ck r m c * (Rr r (cm r m c) (ci r m c) x * Rr r (cn r m c) (cj r m c) x)
def ph (r p : ℕ) (x : Space) : ℂ := W (mz (om r p)) x * Rr r (ab (om r p)) (oi r p) x
lemma fo_ph (r p x) : fo r p x = (ph r p x).re + (ph r p x).im := by simp [fo, orb, ph, H, Wr, Wi]; /-> ⊢ ((W (mz (om r p)) x).re + (W (mz (om r p)) x).im) * Rr r (ab (om r p)) (oi r p) x = (W (mz (om r p)) x).re * Rr r (ab (om r p)) (oi r p) x + (W (mz (om r p)) x).im * Rr r (ab (om r p)) (oi r p) x -/ ring
variable (F : One.Facts) (G : Eri.Facts) {r : ℕ} (hr : r < 4)
include G hr in
lemma trans_den {m c} (hm' : m < 9) (hc : c < nc r m) (P : (Space → ℝ) → ℝ → Prop) (v : ℕ → ℝ)
    (lin : ∀ (s : Finset ℕ) (c : ℕ → ℝ) (f : ℕ → Space → ℝ) (a : ℕ → ℝ), (∀ i ∈ s, P (f i) (a i)) → P (fun x => ∑ i ∈ s, c i * f i x) (∑ i ∈ s, c i * a i))
    (h : ∀ a, good r m a → P (acl r m a) (v a)) :
    P (den r m c) (∑ u ∈ range (pn r (cm r m c) 0), OU r (cm r m c) (ci r m c) u * ∑ n ∈ range (yl (hy r m (ch r m c+u))), EE r m (ch r m c+u) n * v (ys (hy r m (ch r m c+u)) n)) := by
  have g := fun u hu => G.2.1 r hr m hm' c hc u (mem_range.1 hu)
  --> g : ∀ u ∈ range (pn r (cm r m c) 0), ch r m c + u < nh r m ∧ hx r m (ch r m c + u) = po r (cm r m c) 0 + u ∧ hm r m (ch r m c + u) = cn r m c ∧ hq r m (ch r m c + u) = cj r m c ∧ hk r m (ch r m c + u) = ck r m c
  convert lin _ (OU r (cm r m c) (ci r m c)) _ _ fun u hu => lin _ (EE r m (ch r m c+u)) _ _ fun n hn => h (ys (hy r m (ch r m c+u)) n) ((G.1 r hr m hm' _ (g u hu).1).1 n (mem_range.1 hn)) using 1
  --> ⊢ den r m c = fun x => ∑ i ∈ range (pn r (cm r m c) 0), OU r (cm r m c) (ci r m c) i * ∑ i_1 ∈ range (yl (hy r m (ch r m c + i))), EE r m (ch r m c + i) i_1 * acl r m (ys (hy r m (ch r m c + i)) i_1) x
  ext x
  --> x : Space  ⊢ den r m c x = …
  rw [den, Rr, sum_mul, mul_sum]; refine sum_congr rfl fun u hu => ?_
  --> u : ℕ;  hu : u ∈ range (pn r (cm r m c) 0)
  --> ⊢ rs x ^ ck r m c * (OU r (cm r m c) (ci r m c) u * pr (po r (cm r m c) 0 + u) x * Rr r (cn r m c) (cj r m c) x) = OU r (cm r m c) (ci r m c) u * ∑ i ∈ range (yl (hy r m (ch r m c + u))), EE r m (ch r m c + u) i * acl r m (ys (hy r m (ch r m c + u)) i) x
  obtain ⟨a, b, c1, d, e⟩ := g u hu
  --> a : ch r m c + u < nh r m;  b : hx r m (ch r m c + u) = po r (cm r m c) 0 + u
  --> c1 : hm r m (ch r m c + u) = cn r m c;  d : hq r m (ch r m c + u) = cj r m c
  --> e : hk r m (ch r m c + u) = ck r m c
  have k := (G.1 r hr m hm' _ a).2
  rw [← b, ← c1, ← d, ← e, mul_assoc, mul_left_comm]; congr 1
  --> ⊢ rs x ^ hk r m (ch r m c + u) * (pr (hx r m (ch r m c + u)) x * Rr r (hm r m (ch r m c + u)) (hq r m (ch r m c + u)) x) = …
  generalize ch r m c + u = h at *
  --> h : ℕ;  a : h < nh r m;  b : hx r m h = po r (cm r m c) 0 + u;  c1 : hm r m h = cn r m c
  --> d : hq r m h = cj r m c;  e : hk r m h = ck r m c
  --> k : ∀ v < pn r (hm r m h) 0, ∀ t < pj (hx r m h) + pj (pv r m h v) + 1, yo (hy r m h) v + t < yl (hy r m h) ∧ qe (zp r (az r m (sl r m h v t))) = min (pe (hx r m h)) (pe (pv r m h v)) ∧ qf (zp r (az r m (sl r m h v t))) = max (pe (hx r m h)) (pe (pv r m h v)) ∧ zt r (az r m (sl r m h v t)) = t ∧ tq r m (at_ r m (sl r m h v t)) = hk r m h + (pk (hx r m h) + pk (pv r m h v))
  --> ⊢ rs x ^ hk r m h * (pr (hx r m h) x * Rr r (hm r m h) (hq r m h) x) = ∑ i ∈ range (yl (hy r m h)), EE r m h i * acl r m (ys (hy r m h) i) x
  simp only [EE_eq, EE_, sum_mul, Rr, mul_sum]
  rw [sum_comm]; refine sum_congr rfl fun v hv => ?_
  --> h✝ : ∀ (a : ℕ), good r m a → P (acl r m a) (v✝ a);  v : ℕ;  hv : v ∈ range (pn r (hm r m h) 0)
  --> ⊢ rs x ^ hk r m h * (pr (hx r m h) x * (OU r (hm r m h) (hq r m h) v * pr (po r (hm r m h) 0 + v) x)) = ∑ x_1 ∈ range (yl (hy r m h)), ∑ i ∈ range (pj (hx r m h) + pj (po r (hm r m h) 0 + v) + 1), (if yo (hy r m h) v + i = x_1 then OU r (hm r m h) (hq r m h) v * ex (pe (hx r m h)) (pj (hx r m h)) (pe (po r (hm r m h) 0 + v)) (pj (po r (hm r m h) 0 + v)) i else 0) * acl r m (ys (hy r m h) x_1) x
  rw [sum_comm, mul_left_comm (pr _ _), pr, pr, prim_mul, mul_sum, mul_sum]; refine sum_congr rfl fun t ht => ?_
  --> t : ℕ;  ht : t ∈ range (pj (hx r m h) + pj (po r (hm r m h) 0 + v) + 1)  ⊢ (long)
  obtain ⟨k1, k2, k3, k4, k5⟩ := k v (mem_range.1 hv) t (mem_range.1 ht)
  --> k1 : yo (hy r m h) v + t < yl (hy r m h)
  --> k2 : qe (zp r (az r m (sl r m h v t))) = min (pe (hx r m h)) (pe (pv r m h v))
  --> k3 : qf (zp r (az r m (sl r m h v t))) = max (pe (hx r m h)) (pe (pv r m h v))
  --> k4 : zt r (az r m (sl r m h v t)) = t
  --> k5 : tq r m (at_ r m (sl r m h v t)) = hk r m h + (pk (hx r m h) + pk (pv r m h v))  ⊢ (long)
  simp only [sl, pv] at k2 k3 k4 k5
  --> k2 : qe (zp r (az r m (ys (hy r m h) (yo (hy r m h) v + t)))) = min (pe (hx r m h)) (pe (po r (hm r m h) 0 + v))
  --> k3 : qf (zp r (az r m (ys (hy r m h) (yo (hy r m h) v + t)))) = max (pe (hx r m h)) (pe (po r (hm r m h) 0 + v))
  --> k4 : zt r (az r m (ys (hy r m h) (yo (hy r m h) v + t))) = t
  --> k5 : tq r m (at_ r m (ys (hy r m h) (yo (hy r m h) v + t))) = hk r m h + (pk (hx r m h) + pk (po r (hm r m h) 0 + v))
  --> ⊢ (long)
  simp only [ite_mul, zero_mul, sum_ite_eq, mem_range, k1, if_true]
  rw [acl, k2, k3, k4, k5, pcl_mm]; simp only [pcl, cloud, pow_add]; ring
include G hr in
lemma JJ_I0 (m n : ℤ) {c d} (h1 : m.natAbs < 9) (h2 : n.natAbs < 9) (hc : c < nc r m.natAbs) (hd : d < nc r n.natAbs) (ho : m+n = 0 → ¬ ch r m.natAbs c < ch r m.natAbs d) :
    II r m n (den r m.natAbs c) (den r n.natAbs d) (JJ r m.natAbs c d) := by
  have := trans_den G hr h1 hc (fun f v => II r m n f (den r n.natAbs d) v) (KD r m.natAbs d) ?_ fun a ha => ?_
  --> this : II r m n (den r m.natAbs c) (den r n.natAbs d) (∑ u ∈ range (pn r (cm r m.natAbs c) 0), OU r (cm r m.natAbs c) (ci r m.natAbs c) u * ∑ n ∈ range (yl (hy r m.natAbs (ch r m.natAbs c + u))), EE r m.natAbs (ch r m.natAbs c + u) n * KD r m.natAbs d (ys (hy r m.natAbs (ch r m.natAbs c + u)) n))
  · refine HasC.eq this (fun _ => rfl) ?_
    --> ⊢ dz (m + n) 0 * JJ r m.natAbs c d = dz (m + n) 0 * ∑ u ∈ range (pn r (cm r m.natAbs c) 0), OU r (cm r m.natAbs c) (ci r m.natAbs c) u * ∑ n ∈ range (yl (hy r m.natAbs (ch r m.natAbs c + u))), EE r m.natAbs (ch r m.natAbs c + u) n * KD r m.natAbs d (ys (hy r m.natAbs (ch r m.natAbs c + u)) n)
    by_cases e : m+n = 0
    --> e : m + n = 0
    · have k (u) : ¬ ch r m.natAbs c + u < ch r m.natAbs d := by have := ho e; /-> this : ¬ch r m.natAbs c < ch r m.natAbs d -/ omega
      simp only [JJ_eq, JJ_, HB_eq, HB_, k, ho e, if_false]
    --> e : ¬m + n = 0
    · simp [dz, e]
  --> ⊢ ∀ (s : Finset ℕ) (c : ℕ → ℝ) (f : ℕ → Space → ℝ) (a : ℕ → ℝ), (∀ i ∈ s, II r m n (f i) (den r n.natAbs d) (a i)) → II r m n (fun x => ∑ i ∈ s, c i * f i x) (den r n.natAbs d) (∑ i ∈ s, c i * a i)
  · intro s c f a h
    --> hc : c✝ < nc r m.natAbs;  ho : m + n = 0 → ¬ch r m.natAbs c✝ < ch r m.natAbs d;  s : Finset ℕ
    --> c : ℕ → ℝ;  f : ℕ → Space → ℝ;  a : ℕ → ℝ;  h : ∀ i ∈ s, II r m n (f i) (den r n.natAbs d) (a i)
    refine (HasC.sum s c h).eq (fun x => ?_) ?_ <;> push_cast <;> simp only [mul_sum, sum_mul] <;> exact sum_congr rfl fun _ _ => by ring
  --> a : ℕ;  ha : good r m.natAbs a  ⊢ II r m n (acl r m.natAbs a) (den r n.natAbs d) (KD r m.natAbs d a)
  have := trans_den G hr h2 hd (II r m n (acl r m.natAbs a)) (KA r m.natAbs a) ?_ fun b hb => KA_I r m n ha hb
  --> this : II r m n (acl r m.natAbs a) (den r n.natAbs d) (∑ u ∈ range (pn r (cm r n.natAbs d) 0), OU r (cm r n.natAbs d) (ci r n.natAbs d) u * ∑ n_1 ∈ range (yl (hy r n.natAbs (ch r n.natAbs d + u))), EE r n.natAbs (ch r n.natAbs d + u) n_1 * KA r m.natAbs a (ys (hy r n.natAbs (ch r n.natAbs d + u)) n_1))
  · refine HasC.eq this (fun _ => rfl) ?_
    --> ⊢ dz (m + n) 0 * KD r m.natAbs d a = dz (m + n) 0 * ∑ u ∈ range (pn r (cm r n.natAbs d) 0), OU r (cm r n.natAbs d) (ci r n.natAbs d) u * ∑ n_1 ∈ range (yl (hy r n.natAbs (ch r n.natAbs d + u))), EE r n.natAbs (ch r n.natAbs d + u) n_1 * KA r m.natAbs a (ys (hy r n.natAbs (ch r n.natAbs d + u)) n_1)
    by_cases e : m+n = 0
    --> e : m + n = 0
    · simp only [show n.natAbs = m.natAbs by omega, KD_eq, KD_, HA_eq, HA_]
    --> e : ¬m + n = 0
    · simp [dz, e]
  --> ⊢ ∀ (s : Finset ℕ) (c : ℕ → ℝ) (f : ℕ → Space → ℝ) (a_1 : ℕ → ℝ), (∀ i ∈ s, II r m n (acl r m.natAbs a) (f i) (a_1 i)) → II r m n (acl r m.natAbs a) (fun x => ∑ i ∈ s, c i * f i x) (∑ i ∈ s, c i * a_1 i)
  · intro s c f a h
    --> hc : c✝ < nc r m.natAbs;  ho : m + n = 0 → ¬ch r m.natAbs c✝ < ch r m.natAbs d
    --> ha : good r m.natAbs a✝;  s : Finset ℕ;  c : ℕ → ℝ;  f : ℕ → Space → ℝ;  a : ℕ → ℝ
    --> h : ∀ i ∈ s, II r m n (acl r m.natAbs a✝) (f i) (a i)
    --> ⊢ II r m n (acl r m.natAbs a✝) (fun x => ∑ i ∈ s, c i * f i x) (∑ i ∈ s, c i * a i)
    refine (HasC.sum s c h).eq (fun x => ?_) ?_ <;> push_cast <;> simp only [mul_sum, sum_mul] <;> exact sum_congr rfl fun _ _ => by ring
include G hr in
lemma JJ_I (m n : ℤ) {c d} (h1 : m.natAbs < 9) (h2 : n.natAbs < 9) (hc : c < nc r m.natAbs) (hd : d < nc r n.natAbs) :
    II r m n (den r m.natAbs c) (den r n.natAbs d) (JS r m.natAbs c d) := by
  rw [JS]; split_ifs with h
  --> h : ch r m.natAbs c < ch r m.natAbs d
  --> ⊢ II r m n (den r m.natAbs c) (den r n.natAbs d) (JJ r m.natAbs d c)
  · have k := JJ_I0 G hr n m h2 h1 hd hc fun e => by rw [show n.natAbs = m.natAbs by omega]; /-> e : n + m = 0  ⊢ ¬ch r m.natAbs d < ch r m.natAbs c -/ omega
    --> k : II r n m (den r n.natAbs d) (den r m.natAbs c) (JJ r n.natAbs d c)
    refine HasC.eq ⟨k.1.swap, (integral_prod_swap _).trans k.2⟩ (fun x => by simp only [Function.comp, Prod.swap]; rw [norm_sub_rev]; ring) ?_
    --> ⊢ dz (m + n) 0 * JJ r m.natAbs d c = dz (n + m) 0 * JJ r n.natAbs d c
    rw [add_comm n]; by_cases e : m+n = 0
    --> e : m + n = 0  ⊢ dz (m + n) 0 * JJ r m.natAbs d c = dz (m + n) 0 * JJ r n.natAbs d c
    · rw [show n.natAbs = m.natAbs by omega]
    --> e : ¬m + n = 0  ⊢ dz (m + n) 0 * JJ r m.natAbs d c = dz (m + n) 0 * JJ r n.natAbs d c
    · simp [dz, e]
  --> h : ¬ch r m.natAbs c < ch r m.natAbs d
  --> ⊢ II r m n (den r m.natAbs c) (den r n.natAbs d) (JJ r m.natAbs c d)
  · exact JJ_I0 G hr m n h1 h2 hc hd fun _ => h
include F hr
lemma ph_bar {p} (h : p < no r) (x) : ph r (ob r p) x = conj (ph r p x) := by
  have a := ok F hr h
  --> a : OK r p
  have e : mz (om r (ob r p)) = -mz (om r p) := by have := a.bm; unfold mz; /-> this : om r (ob r p) + om r p = 18  ⊢ ↑(om r (ob r p)) - 9 = -(↑(om r p) - 9) -/ omega
  simp only [ph, ← mz_ab, e, a.bi, W_neg]; /-> ⊢ (starRingEnd ℂ) (W (mz (om r p)) x) * ↑(Rr r (-mz (om r p)).natAbs (oi r p) x) = (starRingEnd ℂ) (W (mz (om r p)) x * ↑(Rr r (mz (om r p)).natAbs (oi r p) x)) -/ simp
include G
lemma I4_I {p q s t} (h1 : p < no r) (h2 : q < no r) (h3 : s < no r) (h4 : t < no r) :
    HasC (fun x => ph r p x.1 * ph r q x.1 * (ph r s x.2 * ph r t x.2) * gs r 0 ‖x.1-x.2‖) (I4 r p q s t) := by
  have e (p q) : (mz (om r p) + mz (om r q)).natAbs = am2 r p q := by unfold mz am2; /-> ⊢ (↑(om r p) - 9 + (↑(om r q) - 9)).natAbs = om r p + om r q - 18 + (18 - (om r p + om r q)) -/ omega
  have k {p q} (h1 : p < no r) (h2 : q < no r) : am2 r p q < 9 ∧ col r p q < nc r (am2 r p q) ∧
      ∀ x, ph r p x * ph r q x = W (mz (om r p) + mz (om r q)) x * den r (am2 r p q) (col r p q) x := by
    have l : am2 r p q < 9 := by have := (ok F hr h1).m; have := (ok F hr h2).m; unfold am2 ab at *; /-> e : ∀ (p q : ℕ), (mz (om r p) + mz (om r q)).natAbs = om r p + om r q - 18 + (18 - (om r p + om r q));  this✝ : om r p - 9 + (9 - om r p) < 5;  this : om r q - 9 + (9 - om r q) < 5  ⊢ om r p + om r q - 18 + (18 - (om r p + om r q)) < 9 -/ omega
    obtain ⟨a, b, c⟩ := (G.2.2.1 r hr _ l p h1 q h2).resolve_left (by simp)
    --> a : col r p q < nc r (am2 r p q)
    --> b : ck r (am2 r p q) (col r p q) = (ab (om r p) + ab (om r q) - am2 r p q) / 2
    --> c : cm r (am2 r p q) (col r p q) = ab (om r p) ∧ ci r (am2 r p q) (col r p q) = oi r p ∧ cn r (am2 r p q) (col r p q) = ab (om r q) ∧ cj r (am2 r p q) (col r p q) = oi r q ∨ cm r (am2 r p q) (col r p q) = ab (om r q) ∧ ci r (am2 r p q) (col r p q) = oi r q ∧ cn r (am2 r p q) (col r p q) = ab (om r p) ∧ cj r (am2 r p q) (col r p q) = oi r p
    refine ⟨l, a, fun x => ?_⟩
    --> x : Space
    rw [ph, ph, mul_mul_mul_comm, W_mul, e, mz_ab, mz_ab, den, b]
    --> ⊢ W (mz (om r p) + mz (om r q)) x * ↑(rs x ^ ((ab (om r p) + ab (om r q) - am2 r p q) / 2)) * (↑(Rr r (ab (om r p)) (oi r p) x) * ↑(Rr r (ab (om r q)) (oi r q) x)) = W (mz (om r p) + mz (om r q)) x * ↑(rs x ^ ((ab (om r p) + ab (om r q) - am2 r p q) / 2) * (Rr r (cm r (am2 r p q) (col r p q)) (ci r (am2 r p q) (col r p q)) x * Rr r (cn r (am2 r p q) (col r p q)) (cj r (am2 r p q) (col r p q)) x))
    rcases c with c|c <;> simp only [c] <;> push_cast <;> ring
  have := JJ_I G hr (mz (om r p) + mz (om r q)) (mz (om r s) + mz (om r t)) (c := col r p q) (d := col r s t)
  simp only [e] at this
  --> this : am2 r p q < 9 → am2 r s t < 9 → col r p q < nc r (am2 r p q) → col r s t < nc r (am2 r s t) → II r (mz (om r p) + mz (om r q)) (mz (om r s) + mz (om r t)) (den r (am2 r p q) (col r p q)) (den r (am2 r s t) (col r s t)) (JS r (am2 r p q) (col r p q) (col r s t))
  refine HasC.eq (this (k h1 h2).1 (k h3 h4).1 (k h1 h2).2.1 (k h3 h4).2.1) (fun x => by rw [(k h1 h2).2.2, (k h3 h4).2.2]) ?_
  --> ⊢ I4 r p q s t = dz (mz (om r p) + mz (om r q) + (mz (om r s) + mz (om r t))) 0 * JS r (am2 r p q) (col r p q) (col r s t)
  unfold I4 dz mz; /-> ⊢ (if om r p + om r q + om r s + om r t = 36 then … else 0) = (if ↑(om r p) - 9 + (↑(om r q) - 9) + (↑(om r s) - 9 + (↑(om r t) - 9)) = 0 then 1 else 0) * JS r (am2 r p q) (col r p q) (col r s t) -/ split_ifs <;> first | omega | simp
end NN
end
end

-- Module Geo
def Geo.Facts : Prop :=
  (((Numerics.«pmesh» (0 : ℕ)) = (0 : ℝ)) ∧ (((Numerics.«pmesh» (Numerics.«npm»)) = (0 : ℝ)) ∧ ((0 : ℕ) < (Numerics.«npm»)))) ∧
  True
section
noncomputable section
namespace NN
open QM Finset Numerics
def geo (r : ℕ) : List (ℝ × Space) := [(10, ax (zc r 1)), (7, ax (zc r 2))]
lemma ax_sq (a b) : ‖ax a - ax b‖^2 = (a-b)^2 := by rw [nsq]; simp [rs, ax]
lemma geo_pot (r x) : (molecule 16 8 (geo r)).potential x = ∑ i, ∑ j ∈ Iio i, 1/‖x i - x j‖ - ∑ i, (10/‖x i - ax (zc r 1)‖ + 7/‖x i - ax (zc r 2)‖) + En r := by
  have := (sq_eq_sq_iff_abs_eq_abs _ _).1 (ax_sq (zc r 1) (zc r 2))
  --> this : |‖ax (zc r 1) - ax (zc r 2)‖| = |zc r 1 - zc r 2|
  rw [abs_norm] at this
  --> this : ‖ax (zc r 1) - ax (zc r 2)‖ = |zc r 1 - zc r 2|
  simp [molecule, coulomb, geo, nuclearRepulsion, En, this]; /-> ⊢ 10 * 7 / |zc r 1 - zc r 2| = 70 / |zc r 1 - zc r 2| -/ norm_num
lemma pmesh_le (G : Geo.Facts) {n f P} {B x : ℝ} (h : Minorant (pmesh 0) n f P)
    (c : ∀ i < npm, B ≤ P (pmesh i) (pmesh (i+1)) 0 + ∑ k ∈ range n, min 0 (P (pmesh i) (pmesh (i+1)) (k+1))) (hx : 0 < x) : B ≤ f x :=
  h.le c G.1.2.2 G.1.1.ge hx (G.1.1.trans_le hx.le) (.inl G.1.2.1)
lemma ae_good (r) : ∀ᵐ x : Config 16, (∀ i j, i ≠ j → 0 < ‖x i - x j‖) ∧ ∀ c i, 0 < ‖x i - ax (zc r c)‖ := by
  simp only [norm_sub_pos_iff]
  --> ⊢ ∀ᵐ (x : Config 16), (∀ (i j : Fin 16), i ≠ j → x i ≠ x j) ∧ ∀ (c : ℕ) (i : Fin 16), x i ≠ ax (zc r c)
  exact ae_distinct.and (ae_all_iff.2 fun c => ae_all_iff.2 fun i => ae_particle (volume.ae_ne _) i)
lemma cnt120 (c : ℝ) : ∑ i : Fin 16, ∑ _j ∈ Iio i, c = 120 * c := by
  have : ∑ i : Fin 16, i.1 = 120 := by decide
  simp only [sum_const, Fin.card_Iio, ← sum_smul, this]; simp
lemma en_eq (r) {ψ : Config 16 → ℝ} (h : Test ψ) : (molecule 16 8 (geo r)).energy ψ = (∑ i, ∫ x, gradSqOf i ψ x) / 2 + ∫ x, (molecule 16 8 (geo r)).potential x * ψ x^2 := by
  rw [energy_eq (Weight.molecule _ _) h.trial]; /-> ⊢ ∑ i, (∫ (x : Config 16), gradSqOf i ψ x) / (2 * (molecule 16 8 (geo r)).mass i) + … = (∑ i, ∫ (x : Config 16), gradSqOf i ψ x) / 2 + ∫ (x : Fin 16 → Space), (molecule 16 8 (geo r)).potential x * ψ x ^ 2 -/ simp [molecule, sum_div]
lemma gnn (i) (ψ : Config 16 → ℝ) : 0 ≤ ∫ x, gradSqOf i ψ x := integral_nonneg fun _ => by unfold gradSqOf; /-> ⊢ 0 x✝ ≤ ∑ k, pd (unitOf i k) ψ x✝ ^ 2 -/ positivity
lemma wI {V ψ : Config 16 → ℝ} (h : Test ψ) (w : Weight V) : HasI (fun x => V x * ψ x^2) (∫ x, V x * ψ x^2) := ⟨by fun_prop, rfl⟩
lemma HasI.le {X : Type} [MeasureSpace X] {f g : X → ℝ} {a b} (h : HasI f a) (k : HasI g b) (l : ∀ᵐ x, f x ≤ g x) : a ≤ b := h.2 ▸ k.2 ▸ integral_mono_ae h.1 k.1 l
end NN
end
end

-- Module Cid
section
noncomputable section
namespace NN
open QM QM.CI Finset
abbrev Op := Module.End ℝ CI.Vec
def L1 {n} (C : Fin n → Op) (u : Fin n → CI.Vec) := ∑ b, C b (u b)
def L2 {n} (C : Fin n → Op) (u : Fin n → Fin n → CI.Vec) := L1 C fun a => L1 C (u a)
structure Car (M : ℕ) {n} (A C : Fin n → Op) : Prop where
  ac : ∀ p q v, A p (C q v) = (if p = q then v else 0) - C q (A p v)
  ad : ∀ p u v, dot M (C p u) v = dot M u (A p v)
section
variable {M n : ℕ} {A C : Fin n → Op} {u w : Fin n → Fin n → CI.Vec}
lemma L0 : L1 C (fun _ => 0) = 0 := by simp [L1]
lemma Ln (u : Fin n → CI.Vec) : L1 C (fun b => -u b) = -L1 C u := by simp [L1]
lemma La {D : Op} (h : ∀ b v, D (C b v) = -C b (D v)) (u) : D (L1 C u) = -L1 C fun b => D (u b) := by simp [L1, h]
lemma La2 {D : Op} (h : ∀ b v, D (C b v) = -C b (D v)) (u) : D (L2 C u) = L2 C fun a b => D (u a b) := by simp only [L2, La h, Ln, neg_neg]
variable (h : Car M A C)
include h
lemma Car.a1 (p u) : A p (L1 C u) = u p - L1 C fun b => A p (u b) := by simp [L1, h.ac]
lemma Car.d1 (u v) : dot M (L1 C u) v = ∑ b, dot M (u b) (A b v) := by simp [L1, h.ad]
lemma Car.a2 (v : ∀ p a b, A p (u a b) = 0) (s : ∀ a b, u a b = -u b a) (p) : A p (L2 C u) = (2:ℝ) • L1 C (u p) := by
  simp only [L2, h.a1, v, L0, sub_zero]
  --> ⊢ (L1 C (u p) - L1 C fun b => u b p) = 2 • L1 C (u p)
  rw [funext fun b => s b p, Ln]; /-> ⊢ L1 C (u p) - -L1 C (u p) = 2 • L1 C (u p) -/ module
lemma Car.d2 (v : ∀ p a b, A p (u a b) = 0) (s : ∀ a b, u a b = -u b a) (w) : dot M (L2 C w) (L2 C u) = 2 * ∑ a, ∑ b, dot M (w a b) (u a b) := by
  rw [L2, h.d1]; /-> ⊢ ∑ b, ((dot M) (L1 C (w b))) ((A b) (L2 C u)) = 2 * ∑ a, ∑ b, ((dot M) (w a b)) (u a b) -/ simp only [h.d1, h.a2 v s, map_smul, h.a1, v, L0, sub_zero, smul_eq_mul, mul_sum]
end

def cE {o n : ℕ} (T : Fin o → Fin o → Fin n → Fin n → ℝ) (N : ℝ) (ga : Fin n → Fin n → ℝ) (et : Fin o → Fin o → ℝ) (h : ℕ → ℕ → ℝ) (g : ℕ → ℕ → ℕ → ℕ → ℝ) : ℝ :=
  ∑ i : Fin o, ∑ j : Fin o, h i j * ((if i = j then N else 0) - et j i) + ∑ a : Fin n, ∑ b : Fin n, h (o+a) (o+b) * ga a b +
  (∑ i : Fin o, ∑ j : Fin o, ∑ k : Fin o, ∑ l : Fin o, g i j k l * ((if i = j then (if k = l then N else 0) - et l k else 0) - (if i = l then (if k = j then N else 0) - et j k else 0)
      - (if k = l then et j i else 0) + (if k = j then et l i else 0) + 8 * ∑ a, ∑ b, T l j a b * T k i a b) +
   ∑ i : Fin o, ∑ j : Fin o, ∑ a : Fin n, ∑ b : Fin n, (g i (o+a) j (o+b) + g (o+a) i (o+b) j) * (4 * T j i a b) +
   ∑ i : Fin o, ∑ j : Fin o, ∑ a : Fin n, ∑ b : Fin n, (g i j (o+a) (o+b) + g (o+a) (o+b) i j - g i (o+b) (o+a) j - g (o+a) j i (o+b)) * ((if i = j then ga a b else 0) - 16 * ∑ k, ∑ c, T j k a c * T i k b c) +
   8 * ∑ i, ∑ j, ∑ a : Fin n, ∑ c : Fin n, T i j a c * ∑ b : Fin n, ∑ d : Fin n, T i j b d * g (o+a) (o+b) (o+c) (o+d)) / 2

lemma cid {o n : ℕ} (T : Fin o → Fin o → Fin n → Fin n → ℝ) (s1 : ∀ i j a b, T i j a b = -T j i a b) (s2 : ∀ i j a b, T i j a b = -T i j b a) (sp h g) (N ga et)
    (hN : N = 1 + 4 * ∑ a, ∑ b, ∑ i, ∑ j, T i j a b * T i j a b) (hg : ∀ a b, ga a b = 8 * ∑ c, ∑ i, ∑ j, T i j a c * T i j b c)
    (he : ∀ i j, et i j = 8 * ∑ a, ∑ b, ∑ k, T i k a b * T j k a b) (v : CI.Vec)
    (hv : v = basis (range o) + L2 (fun a : Fin n => cre (o+a)) fun a b => L2 (fun i : Fin o => ann i) fun i j => T i j a b • basis (range o)) :
    dot (o+n) v v = N ∧ element (o+n) sp 0 h g v v = cE T N ga et (fun p q => if sp p = sp q then h p q else 0) fun p q r s => if sp p = sp q ∧ sp r = sp s then g p q r s else 0 := by
  have f1 (a : Fin n) : ann (o+a) (basis (range o)) = 0 := by simp [ann_basis]
  have f2 (i : Fin o) : cre i (basis (range o)) = 0 := by simp [cre_basis]
  have f3 : dot (o+n) (basis (range o)) (basis (range o)) = 1 := by rw [dot_basis (by simp)]; /-> ⊢ basis (range o) (range o) = 1 -/ simp [basis]
  generalize basis (range o) = Φ at *
  --> Φ : Vec
  --> hv : v = Φ + L2 (fun a => cre (o + ↑a)) fun a b => L2 (fun i => ann ↑i) fun i j => T i j a b • Φ
  --> f1 : ∀ (a : Fin n), (ann (o + ↑a)) Φ = 0;  f2 : ∀ (i : Fin o), (cre ↑i) Φ = 0
  --> f3 : ((dot (o + n)) Φ) Φ = 1
  have V : Car (o+n) (fun a : Fin n => ann (o+a)) fun a => cre (o+a) := ⟨fun p q v => by simp [ann_cre, Fin.ext_iff], fun p u v => dot_cre (by omega) _ _⟩
  have O : Car (o+n) (fun i : Fin o => cre i) fun i => ann i := ⟨fun p q v => by simp [ann_cre, Fin.ext_iff, eq_comm], fun p u v => by rw [dot_comm, ← dot_cre (by omega), dot_comm]⟩
  have x1 (a : Fin n) (i : Fin o) (v) := ann_ann (o+a) i v
  --> x1 : ∀ (a : Fin n) (i : Fin o) (v : Vec), (ann (o + ↑a)) ((ann ↑i) v) = -(ann ↑i) ((ann (o + ↑a)) v)
  have x2 (i : Fin o) (a : Fin n) (v) := cre_cre i (o+a) v
  --> x2 : ∀ (i : Fin o) (a : Fin n) (v : Vec), (cre ↑i) ((cre (o + ↑a)) v) = -(cre (o + ↑a)) ((cre ↑i) v)
  have x3 (i : Fin o) (a : Fin n) (v) : ann i (cre (o+a) v) = -cre (o+a) (ann i v) := by rw [ann_cre, if_neg (by omega), zero_sub]
  have x4 (a : Fin n) (i : Fin o) (v) : ann (o+a) (cre i v) = -cre i (ann (o+a) v) := by rw [ann_cre, if_neg (by omega), zero_sub]
  obtain ⟨P, hP⟩ : ∃ P : Fin n → Fin n → CI.Vec, ∀ a b, (L2 (fun i : Fin o => ann i) fun i j => T i j a b • Φ) = P a b := ⟨_, fun _ _ => rfl⟩
  simp only [hP] at hv
  --> hv : v = Φ + L2 (fun a => cre (o + ↑a)) fun a b => P a b
  have p0 (p : Fin n) (a b) : ann (o+p) (P a b) = 0 := by rw [← hP, La2 (x1 p)]; /-> ⊢ (L2 (fun b => ann ↑b) fun a_1 b_1 => (ann (o + ↑p)) (T a_1 b_1 a b • Φ)) = 0 -/ simp [f1, L2, L0]
  have ps (a b) : P a b = -P b a := by simp only [← hP, s2 _ _ a b, neg_smul, L2, Ln]
  have ts (a b i j) : T i j a b • Φ = -(T j i a b • Φ) := by rw [s1, neg_smul]
  have p1 (i : Fin o) (a b) : cre i (P a b) = (2:ℝ) • L1 (fun i : Fin o => ann i) fun j => T i j a b • Φ := by
    rw [← hP]; /-> ⊢ (cre ↑i) (L2 (fun i => ann ↑i) fun i j => T i j a b • Φ) = 2 • L1 (fun i => ann ↑i) fun j => T i j a b • Φ -/ exact O.a2 (by simp [f2]) (ts a b) i
  have Oa := O.a1; have Od := O.d1; have Va := V.a1; have Vd := V.d1; have Oc := O.ac; have Oad := O.ad
  --> Oa : ∀ (p : Fin o) (u : Fin o → Vec), (cre ↑p) (L1 (fun i => ann ↑i) u) = u p - L1 (fun i => ann ↑i) fun b => (cre ↑p) (u b)
  --> Od : ∀ (u : Fin o → Vec) (v : Vec), ((dot (o + n)) (L1 (fun i => ann ↑i) u)) v = ∑ b, ((dot (o + n)) (u b)) ((cre ↑b) v)
  --> Va : ∀ (p : Fin n) (u : Fin n → Vec), (ann (o + ↑p)) (L1 (fun a => cre (o + ↑a)) u) = u p - L1 (fun a => cre (o + ↑a)) fun b => (ann (o + ↑p)) (u b)
  --> Vd : ∀ (u : Fin n → Vec) (v : Vec), ((dot (o + n)) (L1 (fun a => cre (o + ↑a)) u)) v = ∑ b, ((dot (o + n)) (u b)) ((ann (o + ↑b)) v)
  --> Oc : ∀ (p q : Fin o) (v : Vec), (cre ↑p) ((ann ↑q) v) = (if p = q then v else 0) - (ann ↑q) ((cre ↑p) v)
  --> Oad : ∀ (p : Fin o) (u v : Vec), ((dot (o + n)) ((ann ↑p) u)) v = ((dot (o + n)) u) ((cre ↑p) v)
  try dsimp only at Oa Od Va Vd Oc Oad
  have p2 (i j : Fin o) (a b) : cre j (cre i (P a b)) = (2 * T i j a b) • Φ := by simp [p1, Oa, f2, L0, mul_smul]
  have d0 (a b c d) : dot (o+n) (P a b) (P c d) = 2 * ∑ i, ∑ j, T i j a b * T i j c d := by
    rw [← hP, ← hP, O.d2 (by simp [f2]) (ts c d)]; /-> ⊢ 2 * ∑ a_1, ∑ b_1, ((dot (o + n)) (T a_1 b_1 a b • Φ)) (T a_1 b_1 c d • Φ) = 2 * ∑ i, ∑ j, T i j a b * T i j c d -/ simp [f3, mul_comm]
  have d1 (i j : Fin o) (a b c d) : dot (o+n) (cre i (P a b)) (cre j (P c d)) = 4 * ∑ k, T i k a b * T j k c d := by
    simp [p1, Od, Oa, f2, L0, f3, mul_sum]; /-> ⊢ ∑ i_1, 2 * (2 * (T j i_1 c d * T i i_1 a b)) = ∑ i_1, 4 * (T i i_1 a b * T j i_1 c d) -/ exact sum_congr rfl fun _ _ => by ring
  have v1 (a : Fin n) : ann (o+a) v = (2:ℝ) • L1 (fun a : Fin n => cre (o+a)) (P a) := by rw [hv, map_add, f1, zero_add]; /-> ⊢ (ann (o + ↑a)) (L2 (fun a => cre (o + ↑a)) fun a b => P a b) = 2 • L1 (fun a => cre (o + ↑a)) (P a) -/ exact V.a2 p0 ps a
  have v2 (a b : Fin n) : ann (o+b) (ann (o+a) v) = (2:ℝ) • P a b := by simp [v1, Va, p0, L0]
  have v3 (i : Fin o) : cre i v = L2 (fun a : Fin n => cre (o+a)) fun a b => cre i (P a b) := by rw [hv, map_add, f2, zero_add, La2 (x2 i)]
  have dv (u w) (h : ∀ a b : Fin n, ann (o+b) (ann (o+a) w) = 0) : dot (o+n) (L2 (fun a : Fin n => cre (o+a)) u) w = 0 := by simp [L2, Vd, h]
  have dw (w) (h : ∀ a b : Fin n, ann (o+b) (ann (o+a) w) = 0) : dot (o+n) v w = dot (o+n) Φ w := by
    rw [hv, map_add, LinearMap.add_apply, dv _ _ h, add_zero]
  have Vd' (u w) := (dot_comm (M := o+n) w _).trans (Vd u w)
  --> Vd' : ∀ (u : Fin n → Vec) (w : Vec), ((dot (o + n)) w) (L1 (fun a => cre (o + ↑a)) u) = ∑ b, ((dot (o + n)) (u b)) ((ann (o + ↑b)) w)
  have n0 : dot (o+n) v v = N := by
    have k := dv P Φ (by simp [f1])
    --> k : ((dot (o + n)) (L2 (fun a => cre (o + ↑a)) P)) Φ = 0
    have k' := (dot_comm _ _).trans k
    --> k' : ((dot (o + n)) Φ) (L2 (fun a => cre (o + ↑a)) P) = 0
    simp only [hv, map_add, LinearMap.add_apply, k, k', f3, V.d2 p0 ps, d0, hN, ← mul_sum]; /-> ⊢ 1 + 0 + (0 + 2 * (2 * ∑ i, ∑ i_1, ∑ i_2, ∑ j, T i_2 j i i_1 * T i_2 j i i_1)) = 1 + 4 * ∑ a, ∑ b, ∑ i, ∑ j, T i j a b * T i j a b -/ ring
  have gv (a b : Fin n) : dot (o+n) (ann (o+a) v) (ann (o+b) v) = ga a b := by
    simp [v1, Vd, Va, p0, L0, d0, hg, ← mul_sum]; /-> ⊢ 2 * (2 * (2 * ∑ i, ∑ i_1, ∑ j, T i_1 j a i * T i_1 j b i)) = 8 * ∑ i, ∑ i_1, ∑ j, T i_1 j a i * T i_1 j b i -/ ring
  have gh (i j : Fin o) : dot (o+n) (cre i v) (cre j v) = et i j := by
    rw [v3, v3, V.d2 (by simp [x4, p0]) (fun a b => by rw [ps, map_neg])]; simp only [d1, he, ← mul_sum]; /-> ⊢ 2 * (4 * ∑ i_1, ∑ i_2, ∑ k, T i k i_1 i_2 * T j k i_1 i_2) = 8 * ∑ a, ∑ b, ∑ k, T i k a b * T j k a b -/ ring
  have gg (i j k l : Fin o) : dot (o+n) (cre j (cre i v)) (cre l (cre k v)) = 8 * ∑ a, ∑ b, T i j a b * T k l a b := by
    rw [v3, v3, La2 (x2 j), La2 (x2 l), V.d2 (by simp [x4, p0]) (fun a b => by rw [ps, map_neg, map_neg])]
    --> ⊢ 2 * ∑ a, ∑ b, ((dot (o + n)) ((cre ↑j) ((cre ↑i) (P a b)))) ((cre ↑l) ((cre ↑k) (P a b))) = 8 * ∑ a, ∑ b, T i j a b * T k l a b
    simp [p2, f3, mul_sum]; /-> ⊢ ∑ x, ∑ i_1, 2 * (2 * T k l x i_1 * (2 * T i j x i_1)) = ∑ x, ∑ i_1, 8 * (T i j x i_1 * T k l x i_1) -/ exact sum_congr rfl fun _ _ => sum_congr rfl fun _ _ => by ring
  have Oad' (i : Fin o) (u w) : dot (o+n) u (ann i w) = dot (o+n) (cre i u) w := by rw [dot_comm, Oad, dot_comm]
  have fl (i j : Fin o) (u w) : dot (o+n) (ann i u) (ann j w) = (if i = j then dot (o+n) u w else 0) - dot (o+n) (cre j u) (cre i w) := by
    rw [Oad, Oc, map_sub, Oad']; /-> ⊢ ((dot (o + n)) u) (if i = j then w else 0) - … = (if i = j then ((dot (o + n)) u) w else 0) - ((dot (o + n)) ((cre ↑j) u)) ((cre ↑i) w) -/ split_ifs <;> simp
  have c2 (i : Fin o) := La (C := fun a : Fin n => cre (o+a)) (x2 i)
  --> c2 : ∀ (i : Fin o) (u : Fin n → Vec), (cre ↑i) (L1 (fun a => cre (o + ↑a)) u) = -L1 (fun a => cre (o + ↑a)) fun b => (cre ↑i) (u b)
  have c3 (i : Fin o) := La (C := fun a : Fin n => cre (o+a)) (x3 i)
  --> c3 : ∀ (i : Fin o) (u : Fin n → Vec), (ann ↑i) (L1 (fun a => cre (o + ↑a)) u) = -L1 (fun a => cre (o + ↑a)) fun b => (ann ↑i) (u b)
  have z1 (i : Fin o) (a : Fin n) : dot (o+n) (ann i v) (ann (o+a) v) = 0 := by
    rw [Oad, dw] <;> simp [v1, c2, Vd', f1, Va, x4, p0, L0]
  have z2 (i j k : Fin o) (a : Fin n) : dot (o+n) (ann j (ann i v)) (ann k (ann (o+a) v)) = 0 := by
    rw [Oad, Oad, dw] <;> simp [v1, c2, c3, Vd', f1, Va, x4, x1, p0, L0]
  have z3 (k : Fin o) (a b c : Fin n) : dot (o+n) (ann k (ann (o+a) v)) (ann (o+b) (ann (o+c) v)) = 0 := by
    rw [v2]; /-> ⊢ ((dot (o + n)) ((ann ↑k) ((ann (o + ↑a)) v))) (2 • P c b) = 0 -/ simp [v1, c3, Vd, p0]
  have e1 (i j : Fin o) (a b : Fin n) : dot (o+n) (ann j (ann i v)) (ann (o+b) (ann (o+a) v)) = 4 * T j i a b := by
    rw [Oad, Oad, v2, dw] <;> simp [p2, f1, f3]; /-> ⊢ 2 * (2 * T j i a b) = 4 * T j i a b -/ ring
  have e2 (i j : Fin o) (a b : Fin n) : dot (o+n) (ann i (ann (o+a) v)) (ann j (ann (o+b) v)) = (if i = j then ga a b else 0) - 16 * ∑ k, ∑ c, T j k a c * T i k b c := by
    rw [fl, gv, sum_comm]; congr 1; simp [v1, c2, Vd, Va, x4, p0, L0, d1, ← mul_sum]; /-> ⊢ 2 * (2 * (4 * ∑ i_1, ∑ k, T j k a i_1 * T i k b i_1)) = 16 * ∑ i_1, ∑ k, T j k a i_1 * T i k b i_1 -/ ring
  have e3 (a b c d : Fin n) : dot (o+n) (ann (o+c) (ann (o+a) v)) (ann (o+d) (ann (o+b) v)) = 8 * ∑ i, ∑ j, T i j a c * T i j b d := by
    simp [v2, d0]; /-> ⊢ 2 * (2 * (2 * ∑ i, ∑ j, T i j a c * T i j b d)) = 8 * ∑ i, ∑ j, T i j a c * T i j b d -/ ring
  have go (i j : Fin o) : dot (o+n) (ann i v) (ann j v) = (if i = j then N else 0) - et j i := by rw [fl, n0, gh]
  have e4 (i j k l : Fin o) : dot (o+n) (ann k (ann i v)) (ann l (ann j v)) = (if i = j then (if k = l then N else 0) - et l k else 0) - (if i = l then (if k = j then N else 0) - et j k else 0)
      - (if k = l then et j i else 0) + (if k = j then et l i else 0) + 8 * ∑ a, ∑ b, T l j a b * T k i a b := by
    rw [fl, go, Oc, Oc]; simp only [map_sub, LinearMap.sub_apply, fl, gg, gh, eq_comm (a := l) (b := i)]
    --> ⊢ (if k = l then (if i = j then N else 0) - et j i else 0) - (((dot (o + n)) (if i = l then v else 0)) (if k = j then v else 0) - ((dot (o + n)) ((ann ↑i) ((cre ↑l) v))) (if k = j then v else 0) - (((dot (o + n)) (if i = l then v else 0)) ((ann ↑j) ((cre ↑k) v)) - ((if i = j then et l k else 0) - 8 * ∑ a, ∑ b, T l j a b * T k i a b))) = …
    split_ifs <;> simp only [map_zero, LinearMap.zero_apply, n0, Oad, Oad', gh] <;> ring
  refine ⟨n0, ?_⟩
  --> ⊢ element (o + n) sp 0 h g v v = cE T N ga et (fun p q => if sp p = sp q then h p q else 0) fun p q r s => if sp p = sp q ∧ sp r = sp s then g p q r s else 0
  have z1' (i a) := (dot_comm _ _).trans (z1 i a)
  --> z1' : ∀ (i : Fin o) (a : Fin n), ((dot (o + n)) ((ann (o + ↑a)) v)) ((ann ↑i) v) = 0
  have z2' (i j k a) := (dot_comm _ _).trans (z2 i j k a)
  --> z2' : ∀ (i j k : Fin o) (a : Fin n), ((dot (o + n)) ((ann ↑k) ((ann (o + ↑a)) v))) ((ann ↑j) ((ann ↑i) v)) = 0
  have z3' (k a b c) := (dot_comm _ _).trans (z3 k a b c)
  --> z3' : ∀ (k : Fin o) (a b c : Fin n), ((dot (o + n)) ((ann (o + ↑b)) ((ann (o + ↑c)) v))) ((ann ↑k) ((ann (o + ↑a)) v)) = 0
  have e1' (i j a b) := (dot_comm _ _).trans (e1 i j a b)
  --> e1' : ∀ (i j : Fin o) (a b : Fin n), ((dot (o + n)) ((ann (o + ↑b)) ((ann (o + ↑a)) v))) ((ann ↑j) ((ann ↑i) v)) = 4 * T j i a b
  unfold element
  --> ⊢ 0 * ((dot (o + n)) v) v + ∑ p ∈ range (o + n), ∑ q ∈ range (o + n), (if sp p = sp q then h p q else 0) * ((dot (o + n)) ((ann p) v)) ((ann q) v) + (∑ p ∈ range (o + n), ∑ q ∈ range (o + n), ∑ r ∈ range (o + n), ∑ s ∈ range (o + n), (if sp p = sp q ∧ sp r = sp s then g p q r s else 0) * ((dot (o + n)) ((ann r) ((ann p) v))) ((ann s) ((ann q) v))) / 2 = …
  generalize hh : (fun p q => if sp p = sp q then h p q else 0) = h'
  --> h' : ℕ → ℕ → ℝ;  hh : (fun p q => if sp p = sp q then h p q else 0) = h'  ⊢ … = cE T N ga et h' …
  generalize hg' : (fun p q r s => if sp p = sp q ∧ sp r = sp s then g p q r s else 0) = g'
  --> g' : ℕ → ℕ → ℕ → ℕ → ℝ
  --> hg' : (fun p q r s => if sp p = sp q ∧ sp r = sp s then g p q r s else 0) = g'
  --> ⊢ … = cE T N ga et h' g'
  simp only [fun p q => congrFun₂ hh p q, fun p q r s => congrFun₂ (congrFun₂ hg' p q) r s, sum_range_add]
  simp only [sum_range, x1, map_neg, LinearMap.neg_apply, neg_neg, z1, z1', z2, z2', z3, z3', e1, e1', e2, e3, e4, go, gv, neg_zero, mul_zero, zero_mul, sum_const_zero, add_zero, zero_add, sum_add_distrib, mul_neg, sum_neg_distrib]
  have C (f : Fin n → Fin o → ℝ) : ∑ a, ∑ i, f a i = ∑ i, ∑ a, f a i := sum_comm
  have k (f : Fin o → Fin o → Fin n → Fin n → ℝ) : ∑ i, ∑ j, ∑ a, ∑ b, f i j a b = ∑ j, ∑ i, ∑ a, ∑ b, f i j a b := sum_comm
  have k' (f : Fin o → Fin o → Fin n → Fin n → ℝ) : ∑ i, ∑ j, ∑ a, ∑ b, f i j a b = ∑ i, ∑ j, ∑ b, ∑ a, f i j a b := sum_congr rfl fun _ _ => sum_congr rfl fun _ _ => sum_comm
  have k1 := k fun i j a b => g' (o+a) j i (o+b) * ((if i = j then ga a b else 0) - 16 * ∑ k, ∑ c, T j k a c * T i k b c)
  --> k1 : ∑ i, ∑ j, ∑ a, ∑ b, g' (o + ↑a) (↑j) (↑i) (o + ↑b) * ((if i = j then ga a b else 0) - 16 * ∑ k, ∑ c, T j k a c * T i k b c) = ∑ j, ∑ i, ∑ a, ∑ b, g' (o + ↑a) (↑j) (↑i) (o + ↑b) * ((if i = j then ga a b else 0) - 16 * ∑ k, ∑ c, T j k a c * T i k b c)
  --> ⊢ (long)
  have k2 := k' fun i j a b => g' i (o+b) (o+a) j * ((if i = j then ga a b else 0) - 16 * ∑ k, ∑ c, T j k a c * T i k b c)
  --> k2 : ∑ i, ∑ j, ∑ a, ∑ b, g' (↑i) (o + ↑b) (o + ↑a) ↑j * ((if i = j then ga a b else 0) - 16 * ∑ k, ∑ c, T j k a c * T i k b c) = ∑ i, ∑ j, ∑ b, ∑ a, g' (↑i) (o + ↑b) (o + ↑a) ↑j * ((if i = j then ga a b else 0) - 16 * ∑ k, ∑ c, T j k a c * T i k b c)
  --> ⊢ (long)
  have k3 : ∑ a : Fin n, ∑ b : Fin n, ∑ c : Fin n, ∑ d : Fin n, g' (o+a) (o+b) (o+c) (o+d) * (8 * ∑ i, ∑ j, T i j a c * T i j b d) =
      8 * ∑ i, ∑ j, ∑ a : Fin n, ∑ c : Fin n, T i j a c * ∑ b : Fin n, ∑ d : Fin n, T i j b d * g' (o+a) (o+b) (o+c) (o+d) := by
    simp only [mul_sum, C]; congr! 3; rw [sum_comm]; congr! 3; /-> x✝⁵ : Fin o;  a✝⁵ : x✝⁵ ∈ univ;  x✝⁴ : Fin o;  a✝⁴ : x✝⁴ ∈ univ;  x✝³ : Fin n;  a✝³ : x✝³ ∈ univ;  x✝² : Fin n;  a✝² : x✝² ∈ univ;  x✝¹ : Fin n;  a✝¹ : x✝¹ ∈ univ;  x✝ : Fin n;  a✝ : x✝ ∈ univ  ⊢ g' (o + ↑x✝³) (o + ↑x✝¹) (o + ↑x✝²) (o + ↑x✝) * (8 * (T x✝⁵ x✝⁴ x✝³ x✝² * T x✝⁵ x✝⁴ x✝¹ x✝)) = 8 * (T x✝⁵ x✝⁴ x✝³ x✝² * (T x✝⁵ x✝⁴ x✝¹ x✝ * g' (o + ↑x✝³) (o + ↑x✝¹) (o + ↑x✝²) (o + ↑x✝))) -/ ring
  simp only [cE, add_mul, sub_mul, sum_add_distrib, sum_sub_distrib, C, k3]
  rw [k1, k2]; ring

lemma cid_mem {n : ℕ} (T : Fin 16 → Fin 16 → Fin n → Fin n → ℝ) (h : ∀ i j a b, T i j a b = 0 ∨ i.1%2 + j.1%2 = a.1%2 + b.1%2) :
    basis (range 16) + L2 (fun a : Fin n => cre (16+a)) (fun a b => L2 (fun i : Fin 16 => ann i) fun i j => T i j a b • basis (range 16)) ∈ sector (16+n) (· % 2) 8 8 := by
  have B : basis (range 16) ∈ sector (16+n) (· % 2) 8 8 := basis_mem ⟨by simp, by decide⟩
  simp only [L2, L1, map_sum, map_smul]
  --> ⊢ basis (range 16) + ∑ x, ∑ x_1, ∑ x_2, ∑ x_3, T x_2 x_3 x x_1 • (cre (16 + ↑x)) ((cre (16 + ↑x_1)) ((ann ↑x_2) ((ann ↑x_3) (basis (range 16))))) ∈ …
  refine add_mem B (sum_mem fun a _ => sum_mem fun b _ => sum_mem fun i _ => sum_mem fun j _ => ?_)
  --> a : Fin n;  x✝³ : a ∈ univ;  b : Fin n;  x✝² : b ∈ univ;  i : Fin 16;  x✝¹ : i ∈ univ;  j : Fin 16
  --> x✝ : j ∈ univ
  --> ⊢ T i j a b • (cre (16 + ↑a)) ((cre (16 + ↑b)) ((ann ↑i) ((ann ↑j) (basis (range 16))))) ∈ …
  rcases h i j a b with h|h
  --> h : T i j a b = 0
  · simp [h]
  --> h : ↑i % 2 + ↑j % 2 = ↑a % 2 + ↑b % 2
  refine Submodule.smul_mem _ _ ?_
  --> ⊢ (cre (16 + ↑a)) ((cre (16 + ↑b)) ((ann ↑i) ((ann ↑j) (basis (range 16))))) ∈ sector (16 + n) (fun x => x % 2) 8 8
  have k (i j : Fin 16) (h : i.1%2 = a.1%2) (g : j.1%2 = b.1%2) : cre (16+a) (cre (16+b) (ann i (ann j (basis (range 16))))) ∈ sector (16+n) (· % 2) 8 8 := by
    have := excite_mem (p := 16+a) (q := i) (excite_mem (p := 16+b) (q := j) B (by omega) (by omega)) (by omega) (by omega)
    --> this : (cre (16 + ↑a)) ((ann ↑i) ((cre (16 + ↑b)) ((ann ↑j) (basis (range 16))))) ∈ sector (16 + n) (fun x => x % 2) 8 8
    rwa [ann_cre, if_neg (by omega), zero_sub, map_neg, neg_mem_iff] at this
  by_cases e : i.1%2 = a.1%2
  --> e : ↑i % 2 = ↑a % 2
  · exact k i j e (by omega)
  --> e : ¬↑i % 2 = ↑a % 2
  · rw [ann_ann, map_neg, map_neg]; /-> ⊢ -(cre (16 + ↑a)) ((cre (16 + ↑b)) ((ann ↑j) ((ann ↑i) (basis (range 16))))) ∈ … -/ exact neg_mem (k j i (by omega) (by omega))
end NN
end
end

-- Module Up
def Up.Facts : Prop :=
  (((0 : ℝ) < (Numerics.«ue»)) ∧ (∀ «r» : ℕ, «r» < (2 : ℕ) → (∀ «i» : ℕ, «i» < (Numerics.«npm») → (((0 : ℝ) ≤ (Numerics.«glow» («r» + (2 : ℕ)) (0 : ℕ) (Numerics.«ut» (0 : ℕ)) (5 : ℕ) (Numerics.«ue») (-(1 : ℝ)) (Numerics.«pmesh» «i») (Numerics.«pmesh» («i» + (1 : ℕ))))) ∧ (∀ … (the rest restates the numerics in Lean)
section
noncomputable section
namespace NN
open QM QM.CI Finset Numerics
def Sup (r : ℕ) : Particles 16 := ⟨fun _ => 1, fun x => 0 + ∑ i, (VV r 1 (x i) + VV r 2 (x i))/2 + ∑ i, ∑ j ∈ Iio i, gs r 0 ‖x i - x j‖, Pauli 8⟩
lemma Sup_w (r) : Weight (Sup r).potential := Tempered.slow (by unfold Sup; dsimp only; fun_prop) |>.weight
variable (F : One.Facts) (E : Eri.Facts) (G : Geo.Facts) (U : Up.Facts) {r : ℕ}
include F E in
lemma g2_eq (hr : r < 4) {p q s t} (a : p < no r) (b : q < no r) (c : s < no r) (d : t < no r) :
    ∫ y, ∫ z, (fo r p * fo r q) y * (fo r s * fo r t) z * gs r 0 ‖y-z‖ = g2 r p q s t := by
  have a' := (ok F hr a).b; have b' := (ok F hr b).b; have c' := (ok F hr c).b; have d' := (ok F hr d).b
  --> a' : ob r p < no r;  b' : ob r q < no r;  c' : ob r s < no r;  d' : ob r t < no r
  have I := @I4_I F E r hr
  --> I : ∀ {p q s t : ℕ}, p < no r → q < no r → s < no r → t < no r → HasC (fun x => ph r p x.1 * ph r q x.1 * (ph r s x.2 * ph r t x.2) * ↑(gs r 0 ‖x.1 - x.2‖)) (I4 r p q s t)
  have : HasI (fun x : Space × Space => fo r p x.1 * fo r q x.1 * (fo r s x.2 * fo r t x.2) * gs r 0 ‖x.1-x.2‖) (g2 r p q s t) := by
    refine ((((((I a b' c d').re.add (I a b' c' d).re).add (I a b c' d').re).add ((I a b c d).re.mul (-1))).add
      (((I a b' c d).im.add (I a' b c d).im).add ((I a b c d').im.add (I a b c' d).im))).mul (1/2)).eq (fun x => ?_) (by unfold g2 half; /-> ⊢ 0.5 * (I4 r p (ob r q) s (ob r t) + I4 r p (ob r q) (ob r s) t + I4 r p q (ob r s) (ob r t) - I4 r p q s t) = 1 / 2 * (I4 r p (ob r q) s (ob r t) + I4 r p (ob r q) (ob r s) t + I4 r p q (ob r s) (ob r t) + -1 * I4 r p q s t + (0 + 0 + (0 + 0))) -/ ring)
    --> x : Space × Space  ⊢ (long)
    simp [ph_bar F hr, a, b, c, d, fo_ph]; ring
  exact (integral_prod _ this.1).symm.trans this.2
variable (hr : r < 2)
include F hr in
lemma h1_eq (p q) : form₁ (fun x => (VV (r+2) 1 x + VV (r+2) 2 x)/2) (fo (r+2) p) (fo (r+2) q) = h1 r p q := by
  have r4 : r+2 < 4 := by omega
  trans (∑ c ∈ range 2, form₁ (VV (r+2) (c+1)) (fo (r+2) p) (fo (r+2) q))/2
  --> ⊢ … = (∑ c ∈ range 2, form₁ (VV (r + 2) (c + 1)) (fo (r + 2) p) (fo (r + 2) q)) / 2
  · simp (disch := fun_prop) only [sum_range_succ, sum_range_zero, form₁_eq, div_mul_eq_mul_div, integral_div, add_mul, integral_add]; ring
  --> ⊢ (∑ c ∈ range 2, form₁ (VV (r + 2) (c + 1)) (fo (r + 2) p) (fo (r + 2) q)) / 2 = h1 r p q
  simp only [fo, orb_cmb F r4, cmb2 F r4 _ _ _ _ _ (cmb_t ..), cmb_I, dz, mz_inj, h1, mz_ab]
  split_ifs with h
  --> h : om (r + 2) p = om (r + 2) q  ⊢ (long)
  · simp only [← h, one_mul]; congr 1
    exact sum_congr rfl fun c _ => sum_congr rfl fun u hu => congrArg _ (sum_congr rfl fun v hv => by rw [hR, if_pos ⟨mem_range.1 hu, mem_range.1 hv⟩, hR_])
  --> h : ¬om (r + 2) p = om (r + 2) q
  --> ⊢ (∑ x ∈ range 2, 0 * ∑ x_1 ∈ range (pn (r + 2) (ab (om (r + 2) p)) 0), OU (r + 2) (ab (om (r + 2) p)) (oi (r + 2) p) x_1 * ∑ x_2 ∈ range (pn (r + 2) (ab (om (r + 2) q)) 0), GR (r + 2) (ab (om (r + 2) p)) (x + 2) (po (r + 2) (ab (om (r + 2) p)) 0 + x_1) 0 (po (r + 2) (ab (om (r + 2) q)) 0 + x_2) * OU (r + 2) (ab (om (r + 2) q)) (oi (r + 2) q) x_2) / 2 = 0
  · simp
include G U hr
lemma up_cmp {ψ : Config 16 → ℝ} (h : Test ψ) : (molecule 16 8 (geo (r+2))).energy ψ ≤ En (r+2) * (∫ x, ψ x^2) + ut 0 * (Sup (r+2)).energy ψ := by
  have e0 := U.1.1
  --> e0 : 0 < ue
  have p1 {x : ℝ} (hx : 0 < x) := pmesh_le G ((minorant_poles ue (-1) (.inl e0)).add (gs_min _ (r+2) 0 (ut 0) 5)) (fun i hi => (U.1.2 r hr i hi).1) hx
  --> p1 : ∀ {x : ℝ}, 0 < x → 0 ≤ ue / x ^ 2 + -1 / x + ut 0 * gs (r + 2) 0 x
  have p2 (c) (hc : c < 2) {x : ℝ} (hx : 0 < x) := pmesh_le G ((minorant_poles 0 (ZN c) (.inr ⟨rfl, by unfold ZN; split_ifs <;> simp⟩)).add (gs_min _ (r+2) (c+1) (ut 0/2) 5)) (fun i hi => (U.1.2 r hr i hi).2 c hc) hx
  --> p2 : ∀ c < 2, ∀ {x : ℝ}, 0 < x → 0 ≤ 0 / x ^ 2 + ZN c / x + ut 0 / 2 * gs (r + 2) (c + 1) x
  have k := (wI h (Weight.molecule 8 (geo (r+2)))).le ((((wI h (.const 1)).mul (En (r+2))).add ((wI h (Sup_w (r+2))).mul (ut 0))).add
    ((HasI.sum univ fun i _ => HasI.sum (Iio i) fun j _ => wI (V := fun x => 1/‖x i - x j‖^2) h (by fun_prop)).mul ue)) (by
    --> ⊢ ∀ᵐ (x : Config 16), (molecule 16 8 (geo (r + 2))).potential x * ψ x ^ 2 ≤ En (r + 2) * (1 * ψ x ^ 2) + ut 0 * ((Sup (r + 2)).potential x * ψ x ^ 2) + ue * ∑ i, ∑ i_1 < i, 1 / ‖x i - x i_1‖ ^ 2 * ψ x ^ 2
    filter_upwards [ae_good (r+2)] with x ⟨a, b⟩
    --> x : Config 16;  a : ∀ (i j : Fin 16), i ≠ j → 0 < ‖x i - x j‖
    --> b : ∀ (c : ℕ) (i : Fin 16), 0 < ‖x i - ax (zc (r + 2) c)‖
    have a1 := sum_nonneg fun i (_ : i ∈ univ) => sum_nonneg fun j (hj : j ∈ Iio i) => p1 (a i j (mem_Iio.1 hj).ne')
    --> a1 : 0 ≤ ∑ i, ∑ i_1 < i, (ue / ‖x i - x i_1‖ ^ 2 + -1 / ‖x i - x i_1‖ + ut 0 * gs (r + 2) 0 ‖x i - x i_1‖)
    have a2 := sum_nonneg fun i (_ : i ∈ univ) => add_nonneg (p2 0 two_pos (b 1 i)) (p2 1 one_lt_two (b 2 i))
    --> a2 : 0 ≤ ∑ i, (0 / ‖x i - ax (zc (r + 2) 1)‖ ^ 2 + ZN 0 / ‖x i - ax (zc (r + 2) 1)‖ + ut 0 / 2 * gs (r + 2) (0 + 1) ‖x i - ax (zc (r + 2) 1)‖ + (0 / ‖x i - ax (zc (r + 2) 2)‖ ^ 2 + ZN 1 / ‖x i - ax (zc (r + 2) 2)‖ + ut 0 / 2 * gs (r + 2) (1 + 1) ‖x i - ax (zc (r + 2) 2)‖))
    have := mul_nonneg (add_nonneg a1 a2) (sq_nonneg (ψ x))
    --> this : 0 ≤ (∑ i, ∑ i_1 < i, (ue / ‖x i - x i_1‖ ^ 2 + -1 / ‖x i - x i_1‖ + ut 0 * gs (r + 2) 0 ‖x i - x i_1‖) + ∑ i, (0 / ‖x i - ax (zc (r + 2) 1)‖ ^ 2 + ZN 0 / ‖x i - ax (zc (r + 2) 1)‖ + ut 0 / 2 * gs (r + 2) (0 + 1) ‖x i - ax (zc (r + 2) 1)‖ + (0 / ‖x i - ax (zc (r + 2) 2)‖ ^ 2 + ZN 1 / ‖x i - ax (zc (r + 2) 2)‖ + ut 0 / 2 * gs (r + 2) (1 + 1) ‖x i - ax (zc (r + 2) 2)‖))) * ψ x ^ 2
    have z0 : ZN 0 = 10 := by simp [ZN]
    have z1 : ZN 1 = 7 := by simp [ZN]
    simp only [geo_pot, Sup, VV, z0, z1, div_eq_mul_inv, sum_add_distrib, ← mul_sum, ← sum_mul, zero_add] at this ⊢
    --> this : 0 ≤ (ue * ∑ i, ∑ i_1 < i, (‖x i - x i_1‖ ^ 2)⁻¹ + -1 * ∑ i, ∑ i_1 < i, ‖x i - x i_1‖⁻¹ + ut 0 * ∑ i, ∑ i_1 < i, gs (r + 2) 0 ‖x i - x i_1‖ + (0 * ∑ i, (‖x i - ax (zc (r + 2) 1)‖ ^ 2)⁻¹ + 10 * ∑ i, ‖x i - ax (zc (r + 2) 1)‖⁻¹ + ut 0 * 2⁻¹ * ∑ i, gs (r + 2) 1 ‖x i - ax (zc (r + 2) 1)‖ + (0 * ∑ i, (‖x i - ax (zc (r + 2) 2)‖ ^ 2)⁻¹ + 7 * ∑ i, ‖x i - ax (zc (r + 2) 2)‖⁻¹ + ut 0 * 2⁻¹ * ∑ i, …))) * ψ x ^ 2
    --> ⊢ (1 * ∑ i, ∑ i_1 < i, ‖x i - x i_1‖⁻¹ - (10 * ∑ i, ‖x i - ax (zc (r + 2) 1)‖⁻¹ + 7 * ∑ i, ‖x i - ax (zc (r + 2) 2)‖⁻¹) + En (r + 2)) * ψ x ^ 2 ≤ En (r + 2) * (1 * ψ x ^ 2) + ut 0 * (((∑ x_1, gs (r + 2) 1 ‖x x_1 - ax (zc (r + 2) 1)‖ + ∑ x_1, gs (r + 2) 2 ‖x x_1 - ax (zc (r + 2) 2)‖) * 2⁻¹ + ∑ i, ∑ j < i, gs (r + 2) 0 ‖x i - x j‖) * ψ x ^ 2) + ue * ((1 * ∑ i, ∑ i_1 < i, (‖x i - x i_1‖ ^ 2)⁻¹) * ψ x ^ 2)
    linarith)
  --> k : ∫ (x : Config 16), (molecule 16 8 (geo (r + 2))).potential x * ψ x ^ 2 ≤ ((En (r + 2) * ∫ (x : Config 16), 1 * ψ x ^ 2) + ut 0 * ∫ (x : Config 16), (Sup (r + 2)).potential x * ψ x ^ 2) + ue * ∑ i, ∑ i_1 < i, ∫ (x : Config 16), 1 / ‖x i - x i_1‖ ^ 2 * ψ x ^ 2
  have l : ∑ i : Fin 16, ∑ j ∈ Iio i, ∫ x, 1/‖x i - x j‖^2 * ψ x^2 ≤ 64 * ∑ i, ∫ x, gradSqOf i ψ x := by
    rw [mul_sum]; refine sum_le_sum fun i _ => (sum_le_sum fun j hj => hardy_pair h (mem_Iio.1 hj).ne').trans ?_
    --> i : Fin 16;  x✝ : i ∈ univ
    --> ⊢ ∑ i_1 < i, 4 * ∫ (x : Config 16), gradSqOf i ψ x ≤ 64 * ∫ (x : Config 16), gradSqOf i ψ x
    have : (i.1 : ℝ) ≤ 16 := mod_cast i.2.le
    simp; /-> ⊢ ↑↑i * (4 * ∫ (x : Config 16), gradSqOf i ψ x) ≤ 64 * ∫ (x : Config 16), gradSqOf i ψ x -/ nlinarith [gnn i ψ]
  rw [en_eq _ h, energy_eq (Sup_w _) h.trial]
  --> ⊢ (∑ i, ∫ (x : Config 16), gradSqOf i ψ x) / 2 + ∫ (x : Fin 16 → Space), (molecule 16 8 (geo (r + 2))).potential x * ψ x ^ 2 ≤ … + ut 0 * (∑ i, (∫ (x : Config 16), gradSqOf i ψ x) / (2 * (Sup (r + 2)).mass i) + ∫ (x : Fin 16 → Space), (Sup (r + 2)).potential x * ψ x ^ 2)
  simp only [show ∀ i, (Sup (r+2)).mass i = 1 from fun _ => rfl, ← sum_div, ut, one_mul] at k ⊢
  --> k : … ≤ ((En (r + 2) * ∫ (x : Config 16), ψ x ^ 2) + (1 + 128 * ue) * …) + …
  --> ⊢ … ≤ … + (1 + 128 * ue) * ((∑ i, ∫ (x : Config 16), gradSqOf i ψ x) / (2 * 1) + …)
  linarith [mul_le_mul_of_nonneg_left l e0.le]
include F E
theorem upper : (molecule 16 8 (geo (r+2))).groundEnergy < Eup r := by
  have r4 : r+2 < 4 := by omega
  have u0 : 0 < ut 0 := by have := U.1.1; unfold ut; /-> this : 0 < ue  ⊢ 0 < 1 + 128 * ue -/ positivity
  have A : AtLeast (Sup (r+2)) (((molecule 16 8 (geo (r+2))).groundEnergy - En (r+2)) / ut 0) := fun ψ h p => by
    --> ψ : (Fin 16 → Space) → ℝ;  h : Test ψ;  p : (Sup (r + 2)).Allowed ψ
    --> ⊢ (… - En (r + 2)) / ut 0 * ∫ (x : Fin 16 → Space), ψ x ^ 2 ≤ (Sup (r + 2)).energy ψ
    have := (regular_molecule 16 8 (geo (r+2))).le_groundEnergy_iff.1 le_rfl ψ h p
    --> this : (molecule 16 8 (geo (r + 2))).groundEnergy * ∫ (x : Fin 16 → Space), ψ x ^ 2 ≤ (molecule 16 8 (geo (r + 2))).energy ψ
    rw [div_mul_eq_mul_div, div_le_iff₀ u0]; /-> ⊢ … * ∫ (x : Fin 16 → Space), ψ x ^ 2 ≤ (Sup (r + 2)).energy ψ * ut 0 -/ linarith [up_cmp G U hr h]
  have t (i j : Fin 16) (a : Fin (nv r)) := U.2.1 r hr i i.2 j j.2 a a.2
  --> t : ∀ (i j : Fin 16) (a : Fin (nv r)), (∀ k < tn r ↑i ↑j ↑a, tb r (↑i) (↑j) (↑a) k < nv r) ∧ ∀ b < nv r, TA r (↑i) (↑j) (↑a) b = -TA r (↑j) (↑i) (↑a) b ∧ TA r (↑i) (↑j) (↑a) b = -TA r (↑i) (↑j) b ↑a ∧ (TA r (↑i) (↑j) (↑a) b = 0 ∨ ↑i % 2 + ↑j % 2 = ↑a % 2 + b % 2)
  have s := U.2.2.1 r hr
  --> s : ∀ p < 16 + nv r, so r p < no (r + 2) ∧ ∀ q < 16 + nv r, p = q ∨ p % 2 ≠ q % 2 ∨ so r p ≠ so r q
  have B : CI.SpinOrbitals (16 + nv r) (· % 2) fun p => fo (r+2) (so r p) := ⟨fun _ _ => fo_t .., fun p hp q hq e => by
    --> p : ℕ;  hp : p < 16 + nv r;  q : ℕ;  hq : q < 16 + nv r;  e : p % 2 = q % 2
    --> ⊢ ∫ (y : Space), fo (r + 2) (so r p) y * fo (r + 2) (so r q) y = if p = q then 1 else 0
    rw [fo_on F r4 _ (s p hp).1 _ (s q hq).1]
    --> ⊢ (if so r p = so r q then 1 else 0) = if p = q then 1 else 0
    rcases (s p hp).2 q hq with h|h|h
    --> h : p = q
    · simp [h]
    --> h : p % 2 ≠ q % 2
    · exact (h e).elim
    --> h : so r p ≠ so r q
    · rw [if_neg h, if_neg (by rintro rfl; /-> hq : p < 16 + nv r;  e : p % 2 = p % 2;  h : so r p ≠ so r p  ⊢ False -/ exact h rfl)]⟩
  have L (i j : Fin 16) (a : Fin (nv r)) (f : ℕ → ℝ) : ∑ k : Fin (tn r i j a), tv r i j a k * f (tb r i j a k) = ∑ b : Fin (nv r), TA r i j a b * f b := by
    rw [← sum_range fun b => TA r i j a b * f b]; simp only [TA, sum_mul]; rw [sum_comm, sum_range]
    --> ⊢ … = ∑ i_1, ∑ x ∈ range (nv r), (if tb r ↑i ↑j ↑a ↑i_1 = x then tv r ↑i ↑j ↑a ↑i_1 else 0) * f x
    exact sum_congr rfl fun k _ => by simp [(t i j a).1 k k.2]
  have L1 (i j a i' j' a') := L i j a (TA r i' j' a')
  --> L1 : ∀ (i j : Fin 16) (a : Fin (nv r)) (i' j' a' : ℕ), ∑ k, tv r ↑i ↑j ↑a ↑k * TA r i' j' a' (tb r ↑i ↑j ↑a ↑k) = ∑ b, TA r ↑i ↑j ↑a ↑b * TA r i' j' a' ↑b
  have L2 (i j a x y z) := L i j a fun d => gS r x y z (16+d)
  --> L2 : ∀ (i j : Fin 16) (a : Fin (nv r)) (x y z : ℕ), ∑ k, tv r ↑i ↑j ↑a ↑k * gS r x y z (16 + tb r ↑i ↑j ↑a ↑k) = ∑ b, TA r ↑i ↑j ↑a ↑b * gS r x y z (16 + ↑b)
  have L3 (i j a) := L i j a fun c => ∑ b : Fin (nv r), ∑ d : Fin (nv r), TA r i j b d * gS r (16+a) (16+b) (16+c) (16+d)
  --> L3 : ∀ (i j : Fin 16) (a : Fin (nv r)), ∑ k, tv r ↑i ↑j ↑a ↑k * ∑ b, ∑ d, TA r ↑i ↑j ↑b ↑d * gS r (16 + ↑a) (16 + ↑b) (16 + tb r ↑i ↑j ↑a ↑k) (16 + ↑d) = ∑ b, TA r ↑i ↑j ↑a ↑b * ∑ b_1, ∑ d, TA r ↑i ↑j ↑b_1 ↑d * gS r (16 + ↑a) (16 + ↑b_1) (16 + ↑b) (16 + ↑d)
  have m := cid_mem (n := nv r) (fun i j a b => TA r i j a b) fun i j a b => ((t i j a).2 b b.2).2.2
  --> m : (basis (range 16) + NN.L2 (fun a => cre (16 + ↑a)) fun a b => NN.L2 (fun i => ann ↑i) fun i j => TA r ↑i ↑j ↑a ↑b • basis (range 16)) ∈ sector (16 + nv r) (fun x => x % 2) 8 8
  obtain ⟨c1, c2⟩ := cid (o := 16) (n := nv r) (fun i j a b => TA r i j a b) (fun i j a b => ((t i j a).2 b b.2).1) (fun i j a b => ((t i j a).2 b b.2).2.1) (· % 2)
    (fun p q => h1 r (so r p) (so r q)) (fun p q s t => g2 (r+2) (so r p) (so r q) (so r s) (so r t)) (cN r) (fun a b => cG r a b) (fun i j => cT r i j)
    (by simp only [cN, sum_range]) (fun a b => by simp only [cG, sum_range, L1]; congr 1; /-> a b : Fin (nv r)  ⊢ ∑ x, ∑ x_1, ∑ b_1, TA r ↑x ↑x_1 ↑a ↑b_1 * TA r ↑x ↑x_1 ↑b ↑b_1 = ∑ c, ∑ i, ∑ j, TA r ↑i ↑j ↑a ↑c * TA r ↑i ↑j ↑b ↑c -/ exact sum_comm_cycle)
    (fun i j => by simp only [cT, sum_range, L1]; congr 1; exact sum_congr rfl fun _ _ => sum_comm) _ rfl
  --> c1 : ((dot (16 + nv r)) (basis (range 16) + NN.L2 (fun a => cre (16 + ↑a)) fun a b => NN.L2 (fun i => ann ↑i) fun i j => TA r ↑i ↑j ↑a ↑b • basis (range 16))) (basis (range 16) + NN.L2 (fun a => cre (16 + ↑a)) fun a b => NN.L2 (fun i => ann ↑i) fun i j => TA r ↑i ↑j ↑a ↑b • basis (range 16)) = cN r
  generalize basis (range 16) + _ = v at m c1 c2
  --> v : Vec;  m : v ∈ sector (16 + nv r) (fun x => x % 2) 8 8;  c1 : ((dot (16 + nv r)) v) v = cN r
  --> c2 : element (16 + nv r) (fun x => x % 2) 0 (fun p q => h1 r (so r p) (so r q)) (fun p q s t => g2 (r + 2) (so r p) (so r q) (so r s) (so r t)) v v = cE (fun i j a b => TA r ↑i ↑j ↑a ↑b) (cN r) (fun a b => cG r ↑a ↑b) (fun i j => cT r ↑i ↑j) (fun p q => if p % 2 = q % 2 then h1 r (so r p) (so r q) else 0) fun p q r_1 s => if p % 2 = q % 2 ∧ r_1 % 2 = s % 2 then g2 (r + 2) (so r p) (so r q) (so r r_1) (so r s) else 0
  have k := A.admits (Sup_w _) ((smoothable_pauli 8).admits (trial_wave (up := 8) (v := v) B) pauli_wave)
  --> k : ((molecule 16 8 (geo (r + 2))).groundEnergy - En (r + 2)) / ut 0 * ∫ (x : Config 16), wave 16 8 (16 + nv r) (fun x => x % 2) (fun p => fo (r + 2) (so r p)) v x ^ 2 ≤ (Sup (r + 2)).energy (wave 16 8 (16 + nv r) (fun x => x % 2) (fun p => fo (r + 2) (so r p)) v)
  have el := elements_form (S := Sup (r+2)) (c := 0) (v := fun x => (VV (r+2) 1 x + VV (r+2) 2 x)/2) (w := fun x y => gs (r+2) 0 ‖x-y‖) (fun _ => rfl)
    ⟨fun _ => rfl, fun _ _ => by rw [norm_sub_rev], by fun_prop, fun _ _ _ => (gs_t (by fun_prop) _ _).slow.weight⟩
  --> el : Elements (form (Sup (r + 2))) 0 (form₁ fun x => (VV (r + 2) 1 x + VV (r + 2) 2 x) / 2) fun ρ σ => ∫ (y : Space) (z : Space), ρ y * σ z * gs (r + 2) 0 ‖y - z‖
  simp only [sq] at k
  --> k : … * ∫ (x : Config 16), … * wave 16 8 (16 + nv r) (fun x => x % 2) (fun p => fo (r + 2) (so r p)) v x ≤ …
  rw [← form_self, element_wave el B rfl m m, overlap_wave B rfl m m, c1] at k
  --> k : … * cN r ≤ element (16 + nv r) (fun x => x % 2) 0 (fun p q => form₁ (fun x => (VV (r + 2) 1 x + VV (r + 2) 2 x) / 2) (fo (r + 2) (so r p)) (fo (r + 2) (so r q))) (fun p q r_1 s => ∫ (y : Space) (z : Space), (fo (r + 2) (so r p) * fo (r + 2) (so r q)) y * (fo (r + 2) (so r r_1) * fo (r + 2) (so r s)) z * gs (r + 2) 0 ‖y - z‖) v v
  obtain ⟨n0, e⟩ := U.2.2.2.1 r hr
  --> n0 : 0 < cN r;  e : En (r + 2) + ut 0 * ((cA r + (cB r + cC r + cD r + cL r) / 2) / cN r) < Eup r
  have k' := k.trans_eq (c := cA r + (cB r + cC r + cD r + cL r)/2) (by
    --> ⊢ element (16 + nv r) (fun x => x % 2) 0 (fun p q => form₁ (fun x => (VV (r + 2) 1 x + VV (r + 2) 2 x) / 2) (fo (r + 2) (so r p)) (fo (r + 2) (so r q))) (fun p q r_1 s => ∫ (y : Space) (z : Space), (fo (r + 2) (so r p) * fo (r + 2) (so r q)) y * (fo (r + 2) (so r r_1) * fo (r + 2) (so r s)) z * gs (r + 2) 0 ‖y - z‖) v v = cA r + (cB r + cC r + cD r + cL r) / 2
    refine Eq.trans ?_ (c2.trans ?_)
    --> ⊢ … = element (16 + nv r) (fun x => x % 2) 0 (fun p q => h1 r (so r p) (so r q)) (fun p q s t => g2 (r + 2) (so r p) (so r q) (so r s) (so r t)) v v
    · simp only [element, h1_eq F hr]; congr 2
      refine sum_congr rfl fun a ha => sum_congr rfl fun b hb => sum_congr rfl fun c hc => sum_congr rfl fun d hd => ?_
      --> a : ℕ;  ha : a ∈ range (16 + nv r);  b : ℕ;  hb : b ∈ range (16 + nv r);  c : ℕ
      --> hc : c ∈ range (16 + nv r);  d : ℕ;  hd : d ∈ range (16 + nv r)
      --> ⊢ (if a % 2 = b % 2 ∧ c % 2 = d % 2 then ∫ (y : Space) (z : Space), (fo (r + 2) (so r a) * fo (r + 2) (so r b)) y * (fo (r + 2) (so r c) * fo (r + 2) (so r d)) z * gs (r + 2) 0 ‖y - z‖ else 0) * ((dot (16 + nv r)) ((ann c) ((ann a) v))) ((ann d) ((ann b) v)) = (if a % 2 = b % 2 ∧ c % 2 = d % 2 then g2 (r + 2) (so r a) (so r b) (so r c) (so r d) else 0) * ((dot (16 + nv r)) ((ann c) ((ann a) v))) ((ann d) ((ann b) v))
      rw [g2_eq F E r4] <;> exact (s _ (mem_range.1 ‹_›)).1
    --> ⊢ (cE (fun i j a b => TA r ↑i ↑j ↑a ↑b) (cN r) (fun a b => cG r ↑a ↑b) (fun i j => cT r ↑i ↑j) (fun p q => if p % 2 = q % 2 then h1 r (so r p) (so r q) else 0) fun p q r_1 s => if p % 2 = q % 2 ∧ r_1 % 2 = s % 2 then g2 (r + 2) (so r p) (so r q) (so r r_1) (so r s) else 0) = …
    · change cE _ _ _ _ (hS r) (gS r) = _
      --> ⊢ cE (fun i j a b => TA r ↑i ↑j ↑a ↑b) (cN r) (fun a b => cG r ↑a ↑b) (fun i j => cT r ↑i ↑j) (hS r) (gS r) = …
      simp only [cE, cA, cB, cC, cD, cL, sum_range, L1, L2, L3, Fin.val_inj])
  --> k' : ((molecule 16 8 (geo (r + 2))).groundEnergy - En (r + 2)) / ut 0 * cN r ≤ cA r + (cB r + cC r + cD r + cL r) / 2
  rw [← le_div_iff₀ n0, div_le_iff₀ u0] at k'
  --> k' : … - En (r + 2) ≤ (cA r + (cB r + cC r + cD r + cL r) / 2) / cN r * ut 0
  linarith
end NN
end
end

-- Module Baz
section
noncomputable section
namespace NN
open QM Finset Numerics
def BazN (n : ℕ) (M Y : ℕ → ℕ → ℝ) := ∀ z : ℕ → ℝ, ∃ c : ℕ → ℝ, quad n Y z ≤ 2 * ∑ i ∈ range n, c i * z i - quad n M c

lemma quad_round {n : ℕ} {A : ℕ → ℕ → ℝ} {Q : ℕ → ℕ → ℕ} {s o : ℝ} (w : ℕ → ℝ) (hw : ∀ i, 0 < w i)
    (h : ∀ i < n, ∀ j < n, Q i j = qz ((A i j + A j i) * s + (if i = j then o + qerr * (∑ k ∈ range n, w k) / w i else o)) ∧ Q i j < 4294967296) (x) :
    2 * s * quad n A x ≤ quad n (fun i j => Q i j - o) x := by
  let E (i j) := (Q i j - o) - (s * A i j + s * A j i) - if i = j then qerr * (∑ k ∈ range n, w k) / w i else 0
  have e : ∀ i ∈ range n, ∀ j ∈ range n, |E i j| ≤ qerr := fun i hi j hj => by
    --> i : ℕ;  hi : i ∈ range n;  j : ℕ;  hj : j ∈ range n  ⊢ |E i j| ≤ qerr
    obtain ⟨a, b⟩ := h i (mem_range.1 hi) j (mem_range.1 hj)
    --> a : Q i j = qz ((A i j + A j i) * s + if i = j then o + (qerr * ∑ k ∈ range n, w k) / w i else o)
    --> b : Q i j < 4294967296
    have k (y) : qz y < 4294967296 → |qz y - y| ≤ qerr := by
      simp only [qz]; split_ifs with g
      --> g : |↑(qgo 31 0 1073741824 (y + qoff)) - y| < qerr
      --> ⊢ qgo 31 0 1073741824 (y + qoff) < 4294967296 → |↑(qgo 31 0 1073741824 (y + qoff)) - y| ≤ qerr
      · exact fun _ => g.le
      --> g : ¬|↑(qgo 31 0 1073741824 (y + qoff)) - y| < qerr
      --> ⊢ 4294967296 < 4294967296 → |↑4294967296 - y| ≤ qerr
      · simp
    convert k _ (a ▸ b) using 2
    --> ⊢ E i j = ↑(qz ((A i j + A j i) * s + if i = j then o + (qerr * ∑ k ∈ range n, w k) / w i else o)) - ((A i j + A j i) * s + if i = j then o + (qerr * ∑ k ∈ range n, w k) / w i else o)
    rw [← a]; simp only [E]; /-> ⊢ (↑(Q i j) - o - (s * A i j + s * A j i) - if i = j then (qerr * ∑ k ∈ range n, w k) / w i else 0) = ↑(Q i j) - … -/ split_ifs <;> ring
  have k : quad n E x = quad n (fun i j => E i j * w i * w j) fun i => x i / w i :=
    sum_congr rfl fun i _ => sum_congr rfl fun j _ => by have := hw i; have := hw j; /-> i : ℕ;  x✝¹ : i ∈ range n;  j : ℕ;  x✝ : j ∈ range n;  this✝ : 0 < w i;  this : 0 < w j  ⊢ x i * E i j * x j = (fun i => x i / w i) i * (fun i j => E i j * w i * w j) i j * (fun i => x i / w i) j -/ field_simp
  have : |quad n E x| ≤ ∑ i ∈ range n, qerr * (∑ k ∈ range n, w k) / w i * x i^2 := by
    rw [k]; refine (abs_quad_le _).trans (sum_le_sum fun i hi => ?_)
    --> i : ℕ;  hi : i ∈ range n
    --> ⊢ (∑ j ∈ range n, (|E i j * w i * w j| + |E j i * w j * w i|) / 2) * (x i / w i) ^ 2 ≤ …
    refine (mul_le_mul_of_nonneg_right (sum_le_sum (g := fun j => qerr * w i * w j) fun j hj => ?_) (sq_nonneg _)).trans_eq ?_
    --> j : ℕ;  hj : j ∈ range n  ⊢ (|E i j * w i * w j| + |E j i * w j * w i|) / 2 ≤ qerr * w i * w j
    · simp only [abs_mul, abs_of_pos (hw _)]
      --> ⊢ (|E i j| * w i * w j + |E j i| * w j * w i) / 2 ≤ qerr * w i * w j
      linarith [mul_le_mul_of_nonneg_right (add_le_add (e i hi j hj) (e j hj i hi)) (mul_pos (hw i) (hw j)).le]
    --> ⊢ (∑ i_1 ∈ range n, qerr * w i * w i_1) * (x i / w i) ^ 2 = (qerr * ∑ k ∈ range n, w k) / w i * x i ^ 2
    · rw [← mul_sum]; have := hw i; /-> this : 0 < w i  ⊢ (qerr * w i * ∑ i ∈ range n, w i) * (x i / w i) ^ 2 = (qerr * ∑ k ∈ range n, w k) / w i * x i ^ 2 -/ field_simp
  have := (abs_le.1 this).1
  --> this : -∑ i ∈ range n, (qerr * ∑ k ∈ range n, w k) / w i * x i ^ 2 ≤ quad n E x
  simp only [E] at this
  --> this : … ≤ quad n (fun i j => ↑(Q i j) - o - (s * A i j + s * A j i) - if i = j then (qerr * ∑ k ∈ range n, w k) / w i else 0) x
  rw [quad_sub, quad_sub, quad_add, quad_mul, quad_mul, quad_diagonal, quad_transpose (A := A)] at this
  --> this : … ≤ quad n (fun i j => ↑(Q i j) - o) x - (s * quad n A x + s * quad n A x) - ∑ i ∈ range n, (qerr * ∑ k ∈ range n, w k) / w i * x i ^ 2
  linarith

lemma bazN_of {n : ℕ} {M Y A B : ℕ → ℕ → ℝ} {s t : ℝ} (hs : 0 < s) (ht : 0 < t)
    (hA : ∀ x, s * quad n M x ≤ quad n A x) (hB : ∀ x, t * quad n Y x ≤ quad n B x)
    (h : psd n fun i j => s * t * A j i - ∑ k ∈ range n, ∑ l ∈ range n, A i k * B k l * A j l - if i = j then 1 else 0) : BazN n M Y := by
  have q (x : ℕ → ℝ) : quad n A x = ∑ k ∈ range n, x k * ∑ i ∈ range n, x i * A i k := by
    rw [quad, sum_comm]; /-> ⊢ ∑ y ∈ range n, ∑ x_1 ∈ range n, x x_1 * A x_1 y * x y = ∑ k ∈ range n, x k * ∑ i ∈ range n, x i * A i k -/ simp only [mul_sum, mul_comm]
  have k (x : ℕ → ℝ) : quad n B (fun k => ∑ i ∈ range n, x i * A i k) + ∑ i ∈ range n, x i^2 ≤ s * t * quad n A x := by
    have := quad_nonneg h x
    --> this : 0 ≤ quad n (fun i j => s * t * A j i - ∑ k ∈ range n, ∑ l ∈ range n, A i k * B k l * A j l - if i = j then 1 else 0) x
    rw [quad_sub, quad_sub, quad_mul, quad_diagonal, quad_transpose] at this
    --> this : 0 ≤ s * t * quad n A x - quad n (fun i j => …) x - ∑ i ∈ range n, 1 * x i ^ 2
    rw [quad_conj]; simp only [quad, one_mul] at this ⊢; /-> this : 0 ≤ s * t * ∑ i ∈ range n, ∑ j ∈ range n, x i * A i j * x j - ∑ x_1 ∈ range n, ∑ x_2 ∈ range n, (x x_1 * ∑ k ∈ range n, ∑ l ∈ range n, A x_1 k * B k l * A x_2 l) * x x_2 - ∑ x_1 ∈ range n, x x_1 ^ 2  ⊢ ∑ a ∈ range n, ∑ b ∈ range n, (x a * ∑ i ∈ range n, ∑ j ∈ range n, A a i * B i j * A b j) * x b + ∑ i ∈ range n, x i ^ 2 ≤ s * t * ∑ i ∈ range n, ∑ j ∈ range n, x i * A i j * x j -/ linarith
  let L := (Matrix.of fun i j : Fin n => A i j).vecMulLinear
  let E (x : Fin n → ℝ) (i : ℕ) := if h : i < n then x ⟨i,h⟩ else 0
  have hL (x) (k : Fin n) : ∑ i ∈ range n, E x i * A i k = L x k := by simp [sum_range, E, L, Matrix.vecMul, dotProduct]
  have sj : Function.Surjective L := LinearMap.injective_iff_surjective.1 <| (injective_iff_map_eq_zero _).2 fun x hx => by
    --> x : Fin n → ℝ;  hx : L x = 0  ⊢ x = 0
    have := k (E x)
    --> this : (quad n B fun k => ∑ i ∈ range n, E x i * A i k) + ∑ i ∈ range n, E x i ^ 2 ≤ s * t * quad n A (E x)
    rw [q, quad] at this
    --> this : ∑ i ∈ range n, ∑ j ∈ range n, (∑ i_1 ∈ range n, E x i_1 * A i_1 i) * B i j * ∑ i ∈ range n, E x i * A i j + ∑ i ∈ range n, E x i ^ 2 ≤ s * t * ∑ k ∈ range n, E x k * ∑ i ∈ range n, E x i * A i k
    generalize hu : (fun k => ∑ i ∈ range n, E x i * A i k) = u
    --> u : ℕ → ℝ;  hu : (fun k => ∑ i ∈ range n, E x i * A i k) = u
    simp only [fun k => congrFun hu k] at this
    --> this : ∑ x ∈ range n, ∑ x_1 ∈ range n, u x * B x x_1 * u x_1 + ∑ i ∈ range n, E x i ^ 2 ≤ s * t * ∑ x_1 ∈ range n, E x x_1 * u x_1
    have u0 (k : Fin n) : u k = 0 := by rw [← hu]; simp only [hL, hx]; /-> ⊢ 0 k = 0 -/ rfl
    simp [sum_range, u0, E] at this
    --> this : ∑ x_1, x x_1 ^ 2 ≤ 0
    ext i; /-> i : Fin n  ⊢ x i = 0 i -/ simpa using (single_le_sum (f := fun i => x i^2) (fun _ _ => sq_nonneg _) (mem_univ i)).trans this
  intro z
  --> z : ℕ → ℝ  ⊢ ∃ c, quad n Y z ≤ 2 * ∑ i ∈ range n, c i * z i - quad n M c
  obtain ⟨x, hx⟩ := sj fun i => z i
  --> x : Fin n → ℝ;  hx : L x = fun i => z ↑i
  have e : ∀ k ∈ range n, ∑ i ∈ range n, E x i * A i k = z k := fun k hk => by rw [hL x ⟨k, mem_range.1 hk⟩, hx]
  have a := k (E x)
  --> a : (quad n B fun k => ∑ i ∈ range n, E x i * A i k) + ∑ i ∈ range n, E x i ^ 2 ≤ s * t * quad n A (E x)
  have b : quad n B (fun k => ∑ i ∈ range n, E x i * A i k) = quad n B z := sum_congr rfl fun i hi => sum_congr rfl fun j hj => by simp only [e i hi, e j hj]
  have c : ∑ i ∈ range n, s * E x i * z i = s * quad n A (E x) := by rw [q, mul_sum]; /-> ⊢ ∑ i ∈ range n, s * E x i * z i = ∑ i ∈ range n, s * (E x i * ∑ i_1 ∈ range n, E x i_1 * A i_1 i) -/ exact sum_congr rfl fun i hi => by rw [e i hi]; /-> i : ℕ;  hi : i ∈ range n  ⊢ s * E x i * z i = s * (E x i * z i) -/ ring
  have d : quad n M (fun i => s * E x i) = s * (s * quad n M (E x)) := by
    simp only [quad, mul_sum]; /-> ⊢ ∑ x_1 ∈ range n, ∑ x_2 ∈ range n, s * E x x_1 * M x_1 x_2 * (s * E x x_2) = ∑ x_1 ∈ range n, ∑ i ∈ range n, s * (s * (E x x_1 * M x_1 i * E x i)) -/ exact sum_congr rfl fun _ _ => sum_congr rfl fun _ _ => by ring
  refine ⟨fun i => s * E x i, ?_⟩
  --> ⊢ quad n Y z ≤ 2 * ∑ i ∈ range n, (fun i => s * E x i) i * z i - quad n M fun i => s * E x i
  rw [c, d]
  --> ⊢ quad n Y z ≤ 2 * (s * quad n A (E x)) - s * (s * quad n M (E x))
  have : quad n Y z ≤ s * quad n A (E x) := le_of_mul_le_mul_left (by linarith [hB z, sum_nonneg fun i (_ : i ∈ range n) => sq_nonneg (E x i)]) ht
  linarith [mul_le_mul_of_nonneg_left (hA (E x)) hs.le]

lemma chunk (n : ℕ) (f : ℕ → ℝ) : ∑ c ∈ range (n/64+1), ∑ t ∈ range (min 64 (n-64*c)), f (64*c+t) = ∑ i ∈ range n, f i := by
  have this (k : ℕ) : ∑ c ∈ range k, ∑ t ∈ range (min 64 (n-64*c)), f (64*c+t) = ∑ i ∈ range (min n (64*k)), f i := by
    induction k with
    --> ⊢ ∑ c ∈ range 0, ∑ t ∈ range (min 64 (n - 64 * c)), f (64 * c + t) = ∑ i ∈ range (min n (64 * 0)), f i
    | zero => simp
    | succ k ih =>
      --> ih : ∑ c ∈ range k, ∑ t ∈ range (min 64 (n - 64 * c)), f (64 * c + t) = ∑ i ∈ range (min n (64 * k)), f i
      --> ⊢ ∑ c ∈ range (k + 1), … = ∑ i ∈ range (min n (64 * (k + 1))), f i
      rw [sum_range_succ, ih, show min n (64*(k+1)) = min n (64*k) + min 64 (n-64*k) by omega, sum_range_add]
      --> ⊢ ∑ i ∈ range (min n (64 * k)), f i + ∑ t ∈ range (min 64 (n - 64 * k)), f (64 * k + t) = ∑ x ∈ range (min n (64 * k)), f x + ∑ x ∈ range (min 64 (n - 64 * k)), f (min n (64 * k) + x)
      congr 1; /-> ⊢ ∑ t ∈ range (min 64 (n - 64 * k)), f (64 * k + t) = ∑ x ∈ range (min 64 (n - 64 * k)), f (min n (64 * k) + x) -/ exact sum_congr rfl fun t ht => by have := mem_range.1 ht; congr 1; /-> t : ℕ;  ht : t ∈ range (min 64 (n - 64 * k));  this : t < min 64 (n - 64 * k)  ⊢ 64 * k + t = min n (64 * k) + t -/ omega
  rw [this]; congr 2; /-> ⊢ min n (64 * (n / 64 + 1)) = n -/ omega

lemma triple (n : ℕ) (a b : ℕ → ℝ) (Y : ℕ → ℕ → ℝ) (o w : ℝ) :
    ∑ k ∈ range n, ∑ l ∈ range n, (a k - o) * (Y k l - w) * (b l - o) =
    ∑ k ∈ range n, a k * ∑ l ∈ range n, b l * Y k l - o * ∑ k ∈ range n, ∑ l ∈ range n, b l * Y k l
      - o * ∑ k ∈ range n, (a k - o) * ∑ l ∈ range n, Y k l - w * ((∑ k ∈ range n, (a k - o)) * ∑ l ∈ range n, (b l - o)) := by
  rw [sum_mul_sum]; simp only [mul_sum, ← sum_sub_distrib]
  --> ⊢ … = ∑ x ∈ range n, ∑ x_1 ∈ range n, (a x * (b x_1 * Y x x_1) - o * (b x_1 * Y x x_1) - o * ((a x - o) * Y x x_1) - w * ((a x - o) * (b x_1 - o)))
  exact sum_congr rfl fun _ _ => sum_congr rfl fun _ _ => by ring

variable {X : Type} [DecidableEq X]
def QF (s : Finset X) (M : X → X → ℝ) (z : X → ℝ) := ∑ x ∈ s, z x * ∑ y ∈ s, z y * M x y
def Baz (s : Finset X) (M Y : X → X → ℝ) := ∀ z : X → ℝ, ∃ c : X → ℝ, QF s Y z ≤ 2 * ∑ x ∈ s, c x * z x - QF s M c

lemma baz_split {s : Finset X} {M Y : X → X → ℝ} {n : ℕ} (e f : ℕ → X) (w : ℕ → ℝ) (d : ℕ → ℕ → ℝ) (hd : ∀ g i, d g i ≠ 0)
    (he : ∀ i < n, e i ∈ s ∧ f i ∈ s) (hs : ∀ F : X → ℝ, ∑ x ∈ s, F x = ∑ i ∈ range n, w i * (F (e i) + F (f i)))
    (hM : ∀ i < n, ∀ j < n, M (f i) (f j) = M (e i) (e j) ∧ M (f i) (e j) = M (e i) (f j) ∧ Y (f i) (f j) = Y (e i) (e j) ∧ Y (f i) (e j) = Y (e i) (f j))
    (h : ∀ g < 2, BazN n (fun i j => d g i * d g j * (if g = 0 then M (e i) (e j) + M (e i) (f j) else M (e i) (e j) - M (e i) (f j)))
      fun i j => w i / d g i * (w j / d g j) * (if g = 0 then Y (e i) (e j) + Y (e i) (f j) else Y (e i) (e j) - Y (e i) (f j))) : Baz s M Y := by
  intro z
  --> z : X → ℝ  ⊢ ∃ c, QF s Y z ≤ 2 * ∑ x ∈ s, c x * z x - QF s M c
  obtain ⟨a, ha⟩ := h 0 (by simp) fun i => d 0 i * (z (e i) + z (f i))
  --> a : ℕ → ℝ
  --> ha : (quad n (fun i j => w i / d 0 i * (w j / d 0 j) * if 0 = 0 then Y (e i) (e j) + Y (e i) (f j) else Y (e i) (e j) - Y (e i) (f j)) fun i => d 0 i * (z (e i) + z (f i))) ≤ 2 * ∑ i ∈ range n, a i * (d 0 i * (z (e i) + z (f i))) - quad n (fun i j => d 0 i * d 0 j * if 0 = 0 then M (e i) (e j) + M (e i) (f j) else M (e i) (e j) - M (e i) (f j)) a
  obtain ⟨b, hb⟩ := h 1 (by simp) fun i => d 1 i * (z (e i) - z (f i))
  --> b : ℕ → ℝ
  --> hb : (quad n (fun i j => w i / d 1 i * (w j / d 1 j) * if 1 = 0 then Y (e i) (e j) + Y (e i) (f j) else Y (e i) (e j) - Y (e i) (f j)) fun i => d 1 i * (z (e i) - z (f i))) ≤ 2 * ∑ i ∈ range n, b i * (d 1 i * (z (e i) - z (f i))) - quad n (fun i j => d 1 i * d 1 j * if 1 = 0 then M (e i) (e j) + M (e i) (f j) else M (e i) (e j) - M (e i) (f j)) b
  obtain ⟨c, hc⟩ : ∃ c : X → ℝ, ∀ F : X → ℝ, ∑ x ∈ s, c x * F x = ∑ i ∈ range n, ((a i * d 0 i + b i * d 1 i)/2 * F (e i) + (a i * d 0 i - b i * d 1 i)/2 * F (f i)) := by
    refine ⟨fun x => ∑ i ∈ range n, ((if x = e i then (a i * d 0 i + b i * d 1 i)/2 else 0) + if x = f i then (a i * d 0 i - b i * d 1 i)/2 else 0), fun F => ?_⟩
    --> F : X → ℝ
    --> ⊢ ∑ x ∈ s, (fun x => ∑ i ∈ range n, ((if x = e i then (a i * d 0 i + b i * d 1 i) / 2 else 0) + if x = f i then (a i * d 0 i - b i * d 1 i) / 2 else 0)) x * F x = …
    simp only [sum_mul]; rw [sum_comm]
    --> ⊢ ∑ y ∈ range n, ∑ x ∈ s, ((if x = e y then (a y * d 0 y + b y * d 1 y) / 2 else 0) + if x = f y then (a y * d 0 y - b y * d 1 y) / 2 else 0) * F x = …
    exact sum_congr rfl fun i hi => by simp [add_mul, sum_add_distrib, he i (mem_range.1 hi)]
  refine ⟨c, ?_⟩
  --> ⊢ QF s Y z ≤ 2 * ∑ x ∈ s, c x * z x - QF s M c
  have := div_le_div_of_nonneg_right (add_le_add ha hb) zero_le_two
  rw [sub_add_sub_comm, sub_div] at this
  refine le_of_eq_of_le ?_ (this.trans_eq ?_)
  --> ⊢ QF s Y z = ((quad n (fun i j => w i / d 0 i * (w j / d 0 j) * if 0 = 0 then Y (e i) (e j) + Y (e i) (f j) else Y (e i) (e j) - Y (e i) (f j)) fun i => d 0 i * (z (e i) + z (f i))) + quad n (fun i j => w i / d 1 i * (w j / d 1 j) * if 1 = 0 then Y (e i) (e j) + Y (e i) (f j) else Y (e i) (e j) - Y (e i) (f j)) fun i => d 1 i * (z (e i) - z (f i))) / 2
  · simp only [QF, hs]
    --> ⊢ ∑ i ∈ range n, w i * (z (e i) * ∑ i_1 ∈ range n, w i_1 * (z (e i_1) * Y (e i) (e i_1) + z (f i_1) * Y (e i) (f i_1)) + z (f i) * ∑ i_1 ∈ range n, w i_1 * (z (e i_1) * Y (f i) (e i_1) + z (f i_1) * Y (f i) (f i_1))) = ((quad n (fun i j => w i / d 0 i * (w j / d 0 j) * if True then Y (e i) (e j) + Y (e i) (f j) else Y (e i) (e j) - Y (e i) (f j)) …) + …) / 2
    simp only [quad, mul_sum, ← sum_add_distrib, sum_div]
    refine sum_congr rfl fun i hi => sum_congr rfl fun j hj => ?_
    --> i : ℕ;  hi : i ∈ range n;  j : ℕ;  hj : j ∈ range n
    --> ⊢ w i * (z (e i) * (w j * (z (e j) * Y (e i) (e j) + z (f j) * Y (e i) (f j))) + z (f i) * (w j * (z (e j) * Y (f i) (e j) + z (f j) * Y (f i) (f j)))) = (d 0 i * (z (e i) + z (f i)) * (w i / d 0 i * (w j / d 0 j) * …) * (d 0 j * (z (e j) + z (f j))) + d 1 i * (z (e i) - z (f i)) * (w i / d 1 i * (w j / d 1 j) * …) * (d 1 j * (z (e j) - z (f j)))) / 2
    have := hd 0 i; have := hd 0 j; have := hd 1 i; have := hd 1 j
    --> this✝² : d 0 i ≠ 0;  this✝¹ : d 0 j ≠ 0;  this✝ : d 1 i ≠ 0;  this : d 1 j ≠ 0
    simp [hM i (mem_range.1 hi) j (mem_range.1 hj)]; field_simp; /-> ⊢ w i * w j * (z (e i) * … + z (f i) * (z (e j) * Y (e i) (f j) + Y (e i) (e j) * z (f j))) * 2 = w i * w j * ((z (e i) + z (f i)) * (Y (e i) (e j) + Y (e i) (f j)) * (z (e j) + z (f j)) + (z (e i) - z (f i)) * (Y (e i) (e j) - Y (e i) (f j)) * (z (e j) - z (f j))) -/ ring
  --> ⊢ (2 * ∑ i ∈ range n, a i * (d 0 i * (z (e i) + z (f i))) + 2 * ∑ i ∈ range n, b i * (d 1 i * (z (e i) - z (f i)))) / 2 - (quad n (fun i j => d 0 i * d 0 j * if 0 = 0 then M (e i) (e j) + M (e i) (f j) else M (e i) (e j) - M (e i) (f j)) a + quad n (fun i j => d 1 i * d 1 j * if 1 = 0 then M (e i) (e j) + M (e i) (f j) else M (e i) (e j) - M (e i) (f j)) b) / 2 = 2 * ∑ x ∈ s, c x * z x - QF s M c
  simp only [QF, hc]
  congr 1 <;> simp only [quad, mul_sum, ← sum_add_distrib, sum_div]
  --> ⊢ ∑ i ∈ range n, (2 * (a i * (d 0 i * (z (e i) + z (f i)))) + 2 * (b i * (d 1 i * (z (e i) - z (f i))))) / 2 = ∑ i ∈ range n, 2 * ((a i * d 0 i + b i * d 1 i) / 2 * z (e i) + (a i * d 0 i - b i * d 1 i) / 2 * z (f i))
  · exact sum_congr rfl fun _ _ => by ring
  refine sum_congr rfl fun i hi => sum_congr rfl fun j hj => ?_
  --> i : ℕ;  hi : i ∈ range n;  j : ℕ;  hj : j ∈ range n
  --> ⊢ (a i * (d 0 i * d 0 j * if True then M (e i) (e j) + M (e i) (f j) else M (e i) (e j) - M (e i) (f j)) * a j + b i * (d 1 i * d 1 j * …) * b j) / 2 = (a i * d 0 i + b i * d 1 i) / 2 * ((a j * d 0 j + b j * d 1 j) / 2 * M (e i) (e j) + (a j * d 0 j - b j * d 1 j) / 2 * M (e i) (f j)) + (a i * d 0 i - b i * d 1 i) / 2 * ((a j * d 0 j + b j * d 1 j) / 2 * M (f i) (e j) + (a j * d 0 j - b j * d 1 j) / 2 * M (f i) (f j))
  simp [hM i (mem_range.1 hi) j (mem_range.1 hj)]; /-> ⊢ (a i * (d 0 i * d 0 j * (M (e i) (e j) + M (e i) (f j))) * a j + b i * (d 1 i * d 1 j * (M (e i) (e j) - M (e i) (f j))) * b j) / 2 = … + (a i * d 0 i - b i * d 1 i) / 2 * ((a j * d 0 j + b j * d 1 j) / 2 * M (e i) (f j) + (a j * d 0 j - b j * d 1 j) / 2 * M (e i) (e j)) -/ ring

lemma baz_all {s : Finset X} {M Y : X → X → ℝ} (key : X → ℤ) (b : X → X)
    (hb : ∀ x ∈ s, b x ∈ s ∧ b (b x) = x ∧ key (b x) = -key x)
    (hM : ∀ x ∈ s, ∀ y ∈ s, M (b x) (b y) = M x y ∧ Y (b x) (b y) = Y x y)
    (h0 : ∀ x ∈ s, ∀ y ∈ s, key x ≠ key y → M x y = 0 ∧ Y x y = 0)
    (h : ∀ k : ℕ, Baz (s.filter fun x => key x = k) M Y) : Baz s M Y := by
  have g (k : ℤ) : Baz (s.filter fun x => key x = k) M Y := by
    obtain ⟨k, rfl|rfl⟩ := Int.eq_nat_or_neg k
    --> k : ℕ  ⊢ Baz ({x ∈ s | key x = ↑k}) M Y
    · exact h k
    --> k : ℕ  ⊢ Baz ({x ∈ s | key x = -↑k}) M Y
    intro z
    --> z : X → ℝ
    --> ⊢ ∃ c, QF ({x ∈ s | key x = -↑k}) Y z ≤ 2 * ∑ x ∈ s with key x = -↑k, c x * z x - QF ({x ∈ s | key x = -↑k}) M c
    obtain ⟨c, hc⟩ := h k fun x => z (b x)
    --> c : X → ℝ
    --> hc : (QF ({x ∈ s | key x = ↑k}) Y fun x => z (b x)) ≤ 2 * ∑ x ∈ s with key x = ↑k, c x * z (b x) - QF ({x ∈ s | key x = ↑k}) M c
    have e (F : X → ℝ) : ∑ x ∈ s with key x = -k, F x = ∑ x ∈ s with key x = k, F (b x) := by
      apply sum_nbij' b b <;> simp only [mem_filter] <;> intro x hx <;> simp [hb x hx.1, hx.2]
    refine ⟨fun x => c (b x), ?_⟩
    --> ⊢ QF ({x ∈ s | key x = -↑k}) Y z ≤ 2 * ∑ x ∈ s with key x = -↑k, (fun x => c (b x)) x * z x - QF ({x ∈ s | key x = -↑k}) M fun x => c (b x)
    simp only [QF, e] at hc ⊢
    --> hc : ∑ x ∈ s with key x = ↑k, z (b x) * ∑ x_1 ∈ s with key x_1 = ↑k, z (b x_1) * Y x x_1 ≤ … - ∑ x ∈ s with key x = ↑k, c x * ∑ y ∈ s with key y = ↑k, c y * M x y
    --> ⊢ ∑ x ∈ s with key x = ↑k, z (b x) * ∑ x_1 ∈ s with key x_1 = ↑k, z (b x_1) * Y (b x) (b x_1) ≤ 2 * ∑ x ∈ s with key x = ↑k, c (b (b x)) * z (b x) - ∑ x ∈ s with key x = ↑k, c (b (b x)) * ∑ x_1 ∈ s with key x_1 = ↑k, c (b (b x_1)) * M (b x) (b x_1)
    have m {x} (h : x ∈ s.filter fun x => key x = k) := (mem_filter.1 h).1
    --> m : ∀ {x : X}, x ∈ {x ∈ s | key x = ↑k} → x ∈ s
    refine le_of_eq_of_le ?_ (hc.trans_eq (congrArg₂ _ (congrArg _ ?_) ?_)) <;> refine sum_congr rfl fun x hx => ?_ <;> (try rw [(hb x (m hx)).2.1]) <;>
      exact congrArg _ (sum_congr rfl fun y hy => by simp only [hM x (m hx) y (m hy), hb y (m hy)])
  intro z
  --> z : X → ℝ  ⊢ ∃ c, QF s Y z ≤ 2 * ∑ x ∈ s, c x * z x - QF s M c
  choose c hc using fun k => g k z
  --> c : ℤ → X → ℝ
  --> hc : ∀ (k : ℤ), QF ({x ∈ s | key x = k}) Y z ≤ 2 * ∑ x ∈ s with key x = k, c k x * z x - QF ({x ∈ s | key x = k}) M (c k)
  have e (F : ℤ → X → ℝ) : ∑ k ∈ s.image key, ∑ x ∈ s with key x = k, F k x = ∑ x ∈ s, F (key x) x := by
    rw [← sum_fiberwise_of_maps_to (fun x h => mem_image_of_mem key h)  fun x => F (key x) x]
    --> ⊢ ∑ k ∈ image key s, ∑ x ∈ s with key x = k, F k x = ∑ j ∈ image key s, ∑ i ∈ s with key i = j, F (key i) i
    exact sum_congr rfl fun k _ => sum_congr rfl fun x hx => by rw [(mem_filter.1 hx).2]
  have q (A : X → X → ℝ) (c : ℤ → X → ℝ) (hA : ∀ x ∈ s, ∀ y ∈ s, key x ≠ key y → A x y = 0) :
      ∑ k ∈ s.image key, QF (s.filter fun x => key x = k) A (c k) = QF s A fun x => c (key x) x := by
    simp only [QF, e]; refine sum_congr rfl fun x hx => ?_
    --> x : X;  hx : x ∈ s
    --> ⊢ c (key x) x * ∑ y ∈ s with key y = key x, c (key x) y * A x y = c (key x) x * ∑ x_1 ∈ s, c (key x_1) x_1 * A x x_1
    rw [sum_filter]; congr 1; refine sum_congr rfl fun y hy => ?_
    --> y : X;  hy : y ∈ s  ⊢ (if key y = key x then c (key x) y * A x y else 0) = c (key y) y * A x y
    split_ifs with k
    --> k : key y = key x  ⊢ c (key x) y * A x y = c (key y) y * A x y
    · rw [k]
    --> k : ¬key y = key x  ⊢ 0 = c (key y) y * A x y
    · simp [hA x hx y hy (Ne.symm k)]
  have := sum_le_sum fun k (_ : k ∈ s.image key) => hc k
  --> this : ∑ i ∈ image key s, QF ({x ∈ s | key x = i}) Y z ≤ ∑ i ∈ image key s, (2 * ∑ x ∈ s with key x = i, c i x * z x - QF ({x ∈ s | key x = i}) M (c i))
  rw [sum_sub_distrib, ← mul_sum, e, q Y _ fun x a y b c => (h0 x a y b c).2, q M _ fun x a y b c => (h0 x a y b c).1] at this
  --> this : (QF s Y fun x => z x) ≤ 2 * ∑ x ∈ s, c (key x) x * z x - QF s M fun x => c (key x) x
  exact ⟨_, this⟩
end NN
end
end

-- Module Sos
section
noncomputable section
namespace NN
open QM Finset
open SpinOrbitals (δ)
def Pos {X : Type} (K : X → X → ℝ) : Prop := ∀ (κ : Type) [Fintype κ] (e : κ → X) (c : κ → ℝ), 0 ≤ ∑ i, ∑ j, c i * c j * K (e i) (e j)
section
variable {X Y : Type} {K L : X → X → ℝ}
lemma Pos.inner (u : X → Fock) : Pos fun x y => inner ℝ (u x) (u y) := fun κ _ e c => by
  --> ⊢ 0 ≤ ∑ i, ∑ j, c i * c j * (fun x y => Inner.inner ℝ (u x) (u y)) (e i) (e j)
  have := real_inner_self_nonneg (x := ∑ i, c i • u (e i))
  --> this : 0 ≤ Inner.inner ℝ (∑ i, c i • u (e i)) (∑ i, c i • u (e i))
  simp only [sum_inner] at this
  --> this : 0 ≤ ∑ i, Inner.inner ℝ (c i • u (e i)) (∑ i, c i • u (e i))
  simpa only [inner_sum, real_inner_smul_left, real_inner_smul_right, mul_assoc, mul_left_comm] using this
lemma Pos.add (h : Pos K) (g : Pos L) : Pos fun x y => K x y + L x y := fun κ _ e c => by
  simpa only [mul_add, sum_add_distrib] using add_nonneg (h κ e c) (g κ e c)
lemma Pos.eq (h : Pos K) (g : ∀ x y, L x y = K x y) : Pos L := by rwa [funext₂ g]
lemma Pos.two (h : Pos K) (f g : Y → X) (a b : Y → ℝ) : Pos fun x y =>
    a x * a y * K (f x) (f y) + a x * b y * K (f x) (g y) + b x * a y * K (g x) (f y) + b x * b y * K (g x) (g y) := fun κ _ e c => by
  have := h (κ ⊕ κ) (Sum.elim (f ∘ e) (g ∘ e)) (Sum.elim (fun i => c i * a (e i)) fun i => c i * b (e i))
  simp only [Fintype.sum_sum_type, ← sum_add_distrib] at this
  exact this.trans_eq (sum_congr rfl fun _ _ => sum_congr rfl fun _ _ => by simp; ring)
lemma Pos.of_psd (h : ∀ n (e : ℕ → X), Numerics.psd n fun i j => K (e i) (e j)) : Pos K := fun κ _ e c => by
  --> ⊢ 0 ≤ ∑ i, ∑ j, c i * c j * K (e i) (e j)
  rcases isEmpty_or_nonempty κ with _|⟨⟨k⟩⟩
  --> h✝ : IsEmpty κ
  · simp
  --> k : κ
  let q := Fintype.equivFin κ
  simpa [mul_right_comm] using psd_reindex (h (Fintype.card κ) fun i => if h : i < _ then e (q.symm ⟨i,h⟩) else e k) univ (fun a => (q a).1) (by simp) c
def Dual [Fintype X] (Z : X → X → ℝ) := ∀ K, Pos K → 0 ≤ ∑ x, ∑ y, Z x y * K x y
lemma dual_gram [Fintype X] (key : X → ℕ) (rk : ℕ → ℕ) (L : ℕ → X → ℕ → ℝ) :
    Dual fun x y => if key x = key y then ∑ k ∈ range (rk (key x)), L (key x) x k * L (key x) y k else 0 := fun K h => by
  --> ⊢ 0 ≤ ∑ x, ∑ y, (fun x y => if key x = key y then ∑ k ∈ range (rk (key x)), L (key x) x k * L (key x) y k else 0) x y * K x y
  have := sum_nonneg fun b (_ : b ∈ univ.image key) => sum_nonneg fun k (_ : k ∈ range (rk b)) => h X id fun x => if key x = b then L b x k else 0
  --> this : 0 ≤ ∑ i ∈ image key univ, ∑ i_1 ∈ range (rk i), ∑ i_2, ∑ j, ((if key i_2 = i then L i i_2 i_1 else 0) * if key j = i then L i j i_1 else 0) * K (id i_2) (id j)
  refine this.trans_eq ?_
  --> ⊢ ∑ i ∈ image key univ, ∑ i_1 ∈ range (rk i), ∑ i_2, ∑ j, ((if key i_2 = i then L i i_2 i_1 else 0) * if key j = i then L i j i_1 else 0) * K (id i_2) (id j) = …
  rw [sum_congr rfl fun _ _ => sum_comm, sum_comm]
  --> ⊢ ∑ y, ∑ x ∈ image key univ, ∑ x_1 ∈ range (rk x), ∑ j, ((if key y = x then L x y x_1 else 0) * if key j = x then L x j x_1 else 0) * K (id y) (id j) = …
  refine sum_congr rfl fun x _ => ?_
  --> x : X;  x✝ : x ∈ univ
  --> ⊢ ∑ x_1 ∈ image key univ, ∑ x_2 ∈ range (rk x_1), ∑ j, ((if key x = x_1 then L x_1 x x_2 else 0) * if key j = x_1 then L x_1 j x_2 else 0) * K (id x) (id j) = …
  rw [sum_eq_single (key x) (fun b _ hb => by simp [hb.symm]) (by simp), sum_comm]
  --> ⊢ ∑ y, ∑ x_1 ∈ range (rk (key x)), ((if key x = key x then L (key x) x x_1 else 0) * if key y = key x then L (key x) y x_1 else 0) * K (id x) (id y) = …
  refine sum_congr rfl fun y _ => ?_
  --> y : X;  x✝ : y ∈ univ
  --> ⊢ ∑ x_1 ∈ range (rk (key x)), ((if key x = key x then L (key x) x x_1 else 0) * if key y = key x then L (key x) y x_1 else 0) * K (id x) (id y) = (fun x y => if key x = key y then ∑ k ∈ range (rk (key x)), L (key x) x k * L (key x) y k else 0) x y * K x y
  by_cases e : key x = key y
  --> e : key x = key y
  · simp [e, sum_mul]
  --> e : ¬key x = key y
  · simp [e, Ne.symm e]
end

section
variable {ι : Type} [Fintype ι] [DecidableEq ι]
def dd (p q : ι) : ℝ := if p = q then 1 else 0
def KG0 (g : ι → ι → ℝ) (G : ι → ι → ι → ι → ℝ) : Option (ι × ι) → Option (ι × ι) → ℝ
  | some (p,q), some (r,s) => dd q s * g p r + G p s q r
  | some (p,q), none => g p q
  | none, some (p,q) => g p q
  | none, none => 1
structure Rdm (g : ι → ι → ℝ) (G : ι → ι → ι → ι → ℝ) : Prop where
  gs : ∀ p q, g p q = g q p
  sw : ∀ p q r s, G p q r s = G q p s r
  p1 : Pos g
  h1 : Pos fun p q => 2 * dd p q - g p q
  c1 : Pos fun p q => 15 * g p q - ∑ u, G p u q u
  c2 : Pos fun p q => 32 * dd p q - 2 * dd p q * ∑ u, g u u - 15 * g p q + ∑ u, G p u q u
  g0 : Pos (KG0 g G)
  g1 : Pos fun x y : ι × ι => 3 * dd x.2 y.2 * g x.1 y.1 - 2 * G x.1 y.2 y.1 x.2 - G x.1 y.2 x.2 y.1
  q : Pos fun x y : ι × ι => 4 * dd x.1 y.1 * dd x.2 y.2 - 2 * dd x.1 y.2 * dd x.2 y.1 - 2 * dd x.1 y.1 * g x.2 y.2
    - 2 * dd x.2 y.2 * g x.1 y.1 + dd x.1 y.2 * g x.2 y.1 + dd x.2 y.1 * g x.1 y.2 + G x.1 x.2 y.1 y.2

def cx1 (b : ι → ι) (g : ι → ι → ℝ) (p q : ι) := (g p q + g (b p) (b q)) / 2
def cx (b : ι → ι) (G : ι → ι → ι → ι → ℝ) (p q r s : ι) :=
  (G p (b q) r (b s) + G p (b q) (b r) s + G (b p) q r (b s) + G (b p) q (b r) s +
   G p q r s - G p q (b r) (b s) - G (b p) (b q) r s + G (b p) (b q) (b r) (b s)) / 4

lemma sum_inv {b : ι → ι} (hb : Function.Involutive b) (f : ι → ℝ) : ∑ u, f (b u) = ∑ u, f u := hb.bijective.sum_comp f

lemma Rdm.cx {b : ι → ι} (hb : Function.Involutive b) {g G} (h : Rdm (ι := ι) g G) : Rdm (cx1 b g) (cx b G) := by
  have bb : ∀ p, b (b p) = p := hb
  have d (p q) : dd (b p) q = dd p (b q) := by simp only [dd, hb.eq_iff]
  have t (p q) : ∑ u, NN.cx b G p u q u = (∑ u, G p u q u + ∑ u, G (b p) u (b q) u) / 2 := by
    have a (p q) := sum_inv hb fun u => G p u q u
    --> a : ∀ (p q : ι), ∑ u, G p (b u) q (b u) = ∑ u, G p u q u
    have c (p q) := sum_inv hb fun u => G p u q (b u)
    --> c : ∀ (p q : ι), ∑ u, G p (b u) q (b (b u)) = ∑ u, G p u q (b u)
    simp only [bb] at c
    --> c : ∀ (p q : ι), ∑ x, G p (b x) q x = ∑ u, G p u q (b u)
    simp only [NN.cx, ← sum_div, sum_add_distrib, sum_sub_distrib, a, c]; /-> ⊢ (∑ u, G p u q u + ∑ u, G p u (b q) (b u) + ∑ x, G (b p) x q (b x) + ∑ x, G (b p) x (b q) x + ∑ u, G p u q u - ∑ u, G p u (b q) (b u) - ∑ x, G (b p) x q (b x) + ∑ x, G (b p) x (b q) x) / 4 = (∑ u, G p u q u + ∑ x, G (b p) x (b q) x) / 2 -/ ring
  have t' : ∑ u, cx1 b g u u = ∑ u, g u u := by
    simp only [cx1, ← sum_div, sum_add_distrib, sum_inv hb fun u => g u u]; /-> ⊢ (∑ x, g x x + ∑ x, g x x) / 2 = ∑ x, g x x -/ ring
  have T {X Y : Type} {K : X → X → ℝ} (h : Pos K) (f g f' g' : Y → X) :=
    (h.two f g (fun _ => 1/2) fun _ => 1/2).add (h.two f' g' (fun _ => 1/2) fun _ => -1/2)
  --> T : ∀ {X Y : Type} {K : X → X → ℝ}, Pos K → ∀ (f g f' g' : Y → X), Pos fun x y => 1 / 2 * (1 / 2) * K (f x) (f y) + 1 / 2 * (1 / 2) * K (f x) (g y) + 1 / 2 * (1 / 2) * K (g x) (f y) + 1 / 2 * (1 / 2) * K (g x) (g y) + (1 / 2 * (1 / 2) * K (f' x) (f' y) + 1 / 2 * (-1 / 2) * K (f' x) (g' y) + -1 / 2 * (1 / 2) * K (g' x) (f' y) + -1 / 2 * (-1 / 2) * K (g' x) (g' y))
  refine ⟨fun p q => by simp only [cx1, h.gs], fun p q r s => ?_, (T h.p1 id b id b).eq ?_, (T h.h1 id b id b).eq ?_,
    (T h.c1 id b id b).eq ?_, (T h.c2 id b id b).eq ?_,
    (T h.g0 id (Option.map (Prod.map b b)) (Option.map (Prod.map id b)) (Option.map (Prod.map b id))).eq ?_,
    (T h.g1 id (Prod.map b b) (Prod.map id b) (Prod.map b id)).eq ?_,
    (T h.q (Prod.map id b) (Prod.map b id) id (Prod.map b b)).eq ?_⟩
  --> p q r s : ι  ⊢ NN.cx b G p q r s = NN.cx b G q p s r
  · simp only [NN.cx, h.sw q, h.sw (b q)]; /-> ⊢ (G p (b q) r (b s) + G p (b q) (b r) s + G (b p) q r (b s) + G (b p) q (b r) s + G p q r s - G p q (b r) (b s) - G (b p) (b q) r s + G (b p) (b q) (b r) (b s)) / 4 = (G (b p) q (b r) s + G (b p) q r (b s) + G p (b q) (b r) s + G p (b q) r (b s) + G p q r s - G p q (b r) (b s) - G (b p) (b q) r s + G (b p) (b q) (b r) (b s)) / 4 -/ ring
  --> ⊢ ∀ (x y : ι), cx1 b g x y = 1 / 2 * (1 / 2) * g (id x) (id y) + 1 / 2 * (1 / 2) * g (id x) (b y) + 1 / 2 * (1 / 2) * g (b x) (id y) + 1 / 2 * (1 / 2) * g (b x) (b y) + (1 / 2 * (1 / 2) * g (id x) (id y) + 1 / 2 * (-1 / 2) * g (id x) (b y) + -1 / 2 * (1 / 2) * g (b x) (id y) + -1 / 2 * (-1 / 2) * g (b x) (b y))
  iterate 4 (intro p q; (try simp only [t, t']); simp only [cx1, id, d, bb]; ring)
  · rintro (_|⟨p,q⟩) (_|⟨r,s⟩) <;> simp only [KG0, Option.map, Prod.map, id, cx1, NN.cx, d, bb] <;> ring
  all_goals (rintro ⟨p,q⟩ ⟨r,s⟩; simp only [Prod.map, id, cx1, NN.cx, d, bb]; ring)

def S4 (f : ι → ι → ι → ι → ℝ) := ∑ p, ∑ q, ∑ r, ∑ s, f p q r s
lemma S4a (f : ι → ι → ι → ι → ℝ) : S4 f = S4 fun p q r s => f q p r s := sum_comm
lemma S4b (f : ι → ι → ι → ι → ℝ) : S4 f = S4 fun p q r s => f p r q s := sum_congr rfl fun _ _ => sum_comm
lemma S4c (f : ι → ι → ι → ι → ℝ) : S4 f = S4 fun p q r s => f p q s r := sum_congr rfl fun _ _ => sum_congr rfl fun _ _ => sum_comm
lemma S4d (f : ι → ι → ι → ι → ℝ) : S4 f = S4 fun p q r s => f p s r q := by rw [S4b, S4c, S4b]
lemma S4t (f : ι → ι → ι → ι → ℝ) : S4 f = S4 fun p q r s => f r s p q := by rw [S4b, S4a, S4c, S4b]

/-- lower bound on a density-matrix functional, up to a constant -/
lemma Rdm.sos {g G} (h : Rdm (ι := ι) g G) (A B Q : ι → ι → ι → ι → ℝ) (c C D E : ι → ι → ℝ)
    (hA : Dual fun x y : ι × ι => A x.1 x.2 y.1 y.2) (hB : Dual fun x y : ι × ι => B x.1 x.2 y.1 y.2)
    (hQ : Dual fun x y : ι × ι => Q x.1 x.2 y.1 y.2) (hC : Dual C) (hD : Dual D) (hE : Dual E) :
    0 ≤ (∑ p, ∑ q, (c p q * (∑ r, ∑ s, A p q r s * c r s) + 4 * Q p q p q - 2 * Q p q q p) + ∑ p, (32 * D p p + 2 * E p p)) +
      ∑ p, ∑ q, (∑ u, (A p u q u + 3 * B p u q u - 2 * Q u p u q - 2 * Q p u q u + Q u p q u + Q p u u q)
        - (∑ r, ∑ s, A p q r s * c r s) - (∑ r, ∑ s, A r s p q * c r s) + 15 * C p q - 15 * D p q - E p q - dd p q * (2 * ∑ u, D u u)) * g p q +
      S4 fun p q r s => (A p r s q - 2 * B p s r q - B p r s q + Q p q r s + dd q s * (D p r - C p r)) * G p q r s := by
  have a := hA _ (h.g0.two some (fun _ => none) (fun _ => 1) fun x => -c x.1 x.2)
  --> a : 0 ≤ ∑ x, ∑ y, (fun x y => A x.1 x.2 y.1 y.2) x y * (1 * 1 * KG0 g G (some x) (some y) + 1 * -c y.1 y.2 * KG0 g G (some x) none + -c x.1 x.2 * 1 * KG0 g G none (some y) + -c x.1 x.2 * -c y.1 y.2 * KG0 g G none none)
  have b := hB _ h.g1
  --> b : 0 ≤ ∑ x, ∑ y, (fun x y => B x.1 x.2 y.1 y.2) x y * (3 * dd x.2 y.2 * g x.1 y.1 - 2 * G x.1 y.2 y.1 x.2 - G x.1 y.2 x.2 y.1)
  have q := hQ _ h.q
  --> q : 0 ≤ ∑ x, ∑ y, (fun x y => Q x.1 x.2 y.1 y.2) x y * (4 * dd x.1 y.1 * dd x.2 y.2 - 2 * dd x.1 y.2 * dd x.2 y.1 - 2 * dd x.1 y.1 * g x.2 y.2 - 2 * dd x.2 y.2 * g x.1 y.1 + dd x.1 y.2 * g x.2 y.1 + dd x.2 y.1 * g x.1 y.2 + G x.1 x.2 y.1 y.2)
  have c1 := hC _ h.c1
  --> c1 : 0 ≤ ∑ x, ∑ y, C x y * (15 * g x y - ∑ u, G x u y u)
  have c2 := hD _ h.c2
  --> c2 : 0 ≤ ∑ x, ∑ y, D x y * (32 * dd x y - 2 * dd x y * ∑ u, g u u - 15 * g x y + ∑ u, G x u y u)
  have e := hE _ h.h1
  --> e : 0 ≤ ∑ x, ∑ y, E x y * (2 * dd x y - g x y)
  have s1 : S4 (fun p q r s => A p q r s * G p s q r) = S4 fun p q r s => A p r s q * G p q r s := by rw [S4c, S4b]
  have s2 : S4 (fun p q r s => B p q r s * G p s q r) = S4 fun p q r s => B p r s q * G p q r s := by rw [S4c, S4b]
  have s3 := S4d fun p q r s => B p q r s * G p s r q
  --> s3 : (S4 fun p q r s => B p q r s * G p s r q) = S4 fun p q r s => B p s r q * G p q r s
  have s4 := S4t fun p q r s => A p q r s * c p q * g r s
  --> s4 : (S4 fun p q r s => A p q r s * c p q * g r s) = S4 fun p q r s => A r s p q * c r s * g p q
  have T (f : ι → ι → ι → ℝ) : ∑ p, ∑ u, ∑ q, f p u q = ∑ p, ∑ q, ∑ u, f p u q := sum_congr rfl fun _ _ => sum_comm
  have T' (f : ι → ι → ι → ℝ) : ∑ u, ∑ p, ∑ q, f p u q = ∑ p, ∑ q, ∑ u, f p u q := sum_comm.trans (T f)
  have t1 := T fun p u q => (A p u q u + 3 * B p u q u - 2 * Q p u q u + Q p u u q) * g p q + (C p q - D p q) * G p u q u
  --> t1 : ∑ p, ∑ u, ∑ q, ((A p u q u + 3 * B p u q u - 2 * Q p u q u + Q p u u q) * g p q + (C p q - D p q) * G p u q u) = ∑ p, ∑ q, ∑ u, ((A p u q u + 3 * B p u q u - 2 * Q p u q u + Q p u u q) * g p q + (C p q - D p q) * G p u q u)
  have t2 := T' fun p u q => (Q u p q u - 2 * Q u p u q) * g p q
  --> t2 : ∑ u, ∑ p, ∑ q, (Q u p q u - 2 * Q u p u q) * g p q = ∑ p, ∑ q, ∑ u, (Q u p q u - 2 * Q u p u q) * g p q
  have t3 : ∑ p, ∑ u, D p p * g u u = ∑ u, ∑ p, D p p * g u u := sum_comm
  have z := add_nonneg (add_nonneg (add_nonneg a b) (add_nonneg q c1)) (add_nonneg c2 e)
  clear a b q c1 c2 e T T'
  simp only [S4, Fintype.sum_prod_type, KG0, dd, mul_add, add_mul, mul_sub, sub_mul, mul_sum, sum_mul, sum_add_distrib, sum_sub_distrib,
    mul_ite, ite_mul, mul_one, one_mul, mul_zero, zero_mul, sum_ite_irrel, sum_const_zero, sum_ite_eq, sum_ite_eq', mem_univ, if_true,
    mul_neg, neg_mul, neg_neg, sum_neg_distrib] at z s1 s2 s3 s4 t1 t2 t3 ⊢
  --> s1 : ∑ x, ∑ x_1, ∑ x_2, ∑ x_3, A x x_1 x_2 x_3 * G x x_3 x_1 x_2 = ∑ x, ∑ x_1, ∑ x_2, ∑ x_3, A x x_2 x_3 x_1 * G x x_1 x_2 x_3
  --> s2 : ∑ x, ∑ x_1, ∑ x_2, ∑ x_3, B x x_1 x_2 x_3 * G x x_3 x_1 x_2 = ∑ x, ∑ x_1, ∑ x_2, ∑ x_3, B x x_2 x_3 x_1 * G x x_1 x_2 x_3
  --> s3 : ∑ x, ∑ x_1, ∑ x_2, ∑ x_3, B x x_1 x_2 x_3 * G x x_3 x_2 x_1 = ∑ x, ∑ x_1, ∑ x_2, ∑ x_3, B x x_3 x_2 x_1 * G x x_1 x_2 x_3
  --> s4 : ∑ x, ∑ x_1, ∑ x_2, ∑ x_3, A x x_1 x_2 x_3 * c x x_1 * g x_2 x_3 = ∑ x, ∑ x_1, ∑ x_2, ∑ x_3, A x_2 x_3 x x_1 * c x_2 x_3 * g x x_1
  --> t2 : ∑ x, ∑ x_1, ∑ x_2, Q x x_1 x_2 x * g x_1 x_2 - ∑ x, ∑ x_1, ∑ x_2, 2 * Q x x_1 x x_2 * g x_1 x_2 = ∑ x, ∑ x_1, ∑ x_2, Q x_2 x x_1 x_2 * g x x_1 - ∑ x, ∑ x_1, ∑ x_2, 2 * Q x_2 x x_2 x_1 * g x x_1
  --> ⊢ (long)
  ring_nf at z s1 s2 s3 s4 t1 t2 t3 ⊢
  --> t2 : -∑ x, ∑ x_1, ∑ x_2, Q x x_1 x x_2 * g x_1 x_2 * 2 + … = … - ∑ x, ∑ x_1, ∑ x_2, Q x_2 x x_2 x_1 * g x x_1 * 2
  --> t3 : ∑ x, ∑ x_1, D x x * g x_1 x_1 = ∑ x, ∑ x_1, D x_1 x_1 * g x x  ⊢ (long)
  simp only [← sum_mul _ _ (2:ℝ), ← sum_mul _ _ (3:ℝ), ← sum_mul _ _ (4:ℝ), ← sum_mul _ _ (15:ℝ), ← sum_mul _ _ (32:ℝ)] at z s1 s2 s3 s4 t1 t2 t3 ⊢
  --> t2 : -((∑ i, ∑ i_1, ∑ i_2, Q i i_1 i i_2 * g i_1 i_2) * 2) + … = … - (∑ i, ∑ i_1, ∑ i_2, Q i_2 i i_2 i_1 * g i i_1) * 2
  --> ⊢ (long)
  simp only [mul_comm, mul_left_comm, mul_assoc] at z s1 s2 s3 s4 t1 t2 t3 ⊢
  --> s1 : ∑ x, ∑ x_1, ∑ x_2, ∑ x_3, G x x_3 x_1 x_2 * A x x_1 x_2 x_3 = ∑ x, ∑ x_1, ∑ x_2, ∑ x_3, G x x_1 x_2 x_3 * A x x_2 x_3 x_1
  --> s2 : ∑ x, ∑ x_1, ∑ x_2, ∑ x_3, G x x_3 x_1 x_2 * B x x_1 x_2 x_3 = ∑ x, ∑ x_1, ∑ x_2, ∑ x_3, G x x_1 x_2 x_3 * B x x_2 x_3 x_1
  --> s3 : ∑ x, ∑ x_1, ∑ x_2, ∑ x_3, G x x_3 x_2 x_1 * B x x_1 x_2 x_3 = ∑ x, ∑ x_1, ∑ x_2, ∑ x_3, G x x_1 x_2 x_3 * B x x_3 x_2 x_1
  --> s4 : ∑ x, ∑ x_1, ∑ x_2, ∑ x_3, g x_2 x_3 * (A x x_1 x_2 x_3 * c x x_1) = ∑ x, ∑ x_1, ∑ x_2, ∑ x_3, g x x_1 * (A x_2 x_3 x x_1 * c x_2 x_3)
  --> t2 : -(2 * ∑ x, ∑ x_1, ∑ x_2, g x_1 x_2 * Q x x_1 x x_2) + ∑ x, ∑ x_1, ∑ x_2, g x_1 x_2 * Q x x_1 x_2 x = ∑ x, ∑ x_1, ∑ x_2, g x x_1 * Q x_2 x x_1 x_2 - 2 * ∑ x, ∑ x_1, ∑ x_2, g x x_1 * Q x_2 x x_2 x_1
  --> t3 : ∑ x, ∑ x_1, g x_1 x_1 * D x x = ∑ x, ∑ x_1, g x x * D x_1 x_1  ⊢ (long)
  linarith
end

def md {n : ℕ} (p : Fin n) (s : Fin 2) : ℕ := 2 * p + s
lemma md2 {n} (p : Fin n) (s) : md p s % 2 = s := by unfold md; omega
lemma md3 {n} (p : Fin n) (s) : md p s / 2 = p := by unfold md; /-> ⊢ (2 * ↑p + ↑s) / 2 = ↑p -/ omega
lemma mdd {n} (p q : Fin n) (s t) : δ (md p s) (md q t) = if s = t then dd p q else 0 := by
  unfold δ dd md; /-> ⊢ (if 2 * ↑p + ↑s = 2 * ↑q + ↑t then 1 else 0) = if s = t then if p = q then 1 else 0 else 0 -/ grind
lemma rdm_modes (n : ℕ) (m : SpinOrbitals (· % 2) (spinCount 16 8)) :
    Rdm (fun p q : Fin n => ∑ s, m.γ (md p s) (md q s)) fun p q r u => ∑ s, ∑ t, m.Γ (md p s) (md q t) (md r s) (md u t) := by
  have sw (p q r s) : m.Γ p q r s = m.Γ q p s r := by rw [m.Γ_swap_left, m.Γ_swap_right, neg_neg]
  have out (s : Fin 2) (v : Fin n → Fock) : Pos fun p q => inner ℝ (v p) (m.total s (v q)) - ∑ u : Fin n, inner ℝ (m.a (md u s) (v p)) (m.a (md u s) (v q)) :=
    .of_psd fun k e => by
      --> s : Fin 2;  v : Fin n → Fock;  k : ℕ;  e : ℕ → Fin n
      --> ⊢ Numerics.psd k fun i j => inner ℝ (v (e i)) ((m.total ↑s) (v (e j))) - ∑ u, inner ℝ ((m.a (md u s)) (v (e i))) ((m.a (md u s)) (v (e j)))
      have := m.psd_outside s (I := univ.image fun u : Fin n => md u s) (by simp [md2]) k (v ∘ e)
      --> this : Numerics.psd k fun i j => inner ℝ ((v ∘ e) i) ((m.total ↑s) ((v ∘ e) j)) - ∑ r ∈ image (fun u => md u s) univ, inner ℝ ((m.a r) ((v ∘ e) i)) ((m.a r) ((v ∘ e) j))
      simpa only [sum_image (s := univ) (g := fun u : Fin n => md u s) (fun a _ b _ h => by simp only [md] at h; omega), Function.comp] using this
  have cnt (s : Fin 2) : spinCount 16 8 s = 8 := by fin_cases s <;> rfl
  have gg (p q) : inner ℝ (m.a p m.Ψ) (m.a q m.Ψ) = m.γ p q := rfl
  have GG (p q r s) : inner ℝ (m.a q (m.a p m.Ψ)) (m.a s (m.a r m.Ψ)) = m.Γ p q r s := rfl
  have e1 (p q) : inner ℝ (m.c q (m.a p m.Ψ)) m.Ψ = m.γ p q := m.adjoint ..
  have e2 (p q) : inner ℝ m.Ψ (m.c q (m.a p m.Ψ)) = m.γ p q := by rw [real_inner_comm, e1]
  have dl (s t : Fin 2) : δ s t = if s = t then 1 else 0 := by simp [δ, Fin.ext_iff]
  let E (s t : Fin 2) (x : Fin n × Fin n) := m.c (md x.2 t) (m.a (md x.1 s) m.Ψ)
  have S2 {X : Type} {K : Fin 2 → X → X → ℝ} (h : ∀ s, Pos (K s)) := (h 0).add (h 1)
  --> S2 : ∀ {X : Type} {K : Fin 2 → X → X → ℝ}, (∀ (s : Fin 2), Pos (K s)) → Pos fun x y => K 0 x y + K 1 x y
  constructor
  --> ⊢ ∀ (p q : Fin n), ∑ s, m.γ (md p s) (md q s) = ∑ s, m.γ (md q s) (md p s)
  · intro p q; /-> p q : Fin n -/ simp only [m.γ_comm]
  --> ⊢ ∀ (p q r s : Fin n), ∑ s_1, ∑ t, m.Γ (md p s_1) (md q t) (md r s_1) (md s t) = ∑ s_1, ∑ t, m.Γ (md q s_1) (md p t) (md s s_1) (md r t)
  · intro p q r u; rw [sum_comm]; /-> p q r u : Fin n  ⊢ ∑ y, ∑ x, m.Γ (md p x) (md q y) (md r x) (md u y) = ∑ s, ∑ t, m.Γ (md q s) (md p t) (md u s) (md r t) -/ exact sum_congr rfl fun _ _ => sum_congr rfl fun _ _ => sw ..
  --> ⊢ Pos fun p q => ∑ s, m.γ (md p s) (md q s)
  · exact (S2 fun s => Pos.inner fun p : Fin n => m.a (md p s) m.Ψ).eq fun p q => by simp [gg]
  --> ⊢ Pos fun p q => 2 * dd p q - ∑ s, m.γ (md p s) (md q s)
  · refine (S2 fun s => Pos.inner fun p : Fin n => m.c (md p s) m.Ψ).eq fun p q => ?_
    --> p q : Fin n
    --> ⊢ … = inner ℝ ((m.c (md p 0)) m.Ψ) ((m.c (md q 0)) m.Ψ) + inner ℝ ((m.c (md p 1)) m.Ψ) ((m.c (md q 1)) m.Ψ)
    simp only [m.inner_c, gg, m.normal, mdd, m.γ_comm (md q _)]; simp; /-> ⊢ 2 * dd p q - (m.γ (md p 0) (md q 0) + m.γ (md p 1) (md q 1)) = dd p q - m.γ (md p 0) (md q 0) + (dd p q - m.γ (md p 1) (md q 1)) -/ ring
  --> ⊢ Pos fun p q => 15 * ∑ s, m.γ (md p s) (md q s) - ∑ u, ∑ s, ∑ t, m.Γ (md p s) (md u t) (md q s) (md u t)
  · refine (S2 fun s => S2 fun t => out t fun p => m.a (md p s) m.Ψ).eq fun p q => ?_
    --> p q : Fin n  ⊢ (long)
    simp only [m.total_a, m.total_Ψ, map_smul, inner_sub_right, real_inner_smul_right, gg, GG, cnt, md2, dl]
    simp [sum_add_distrib]; ring
  --> ⊢ Pos fun p q => 32 * dd p q - 2 * dd p q * ∑ u, ∑ s, m.γ (md u s) (md u s) - 15 * ∑ s, m.γ (md p s) (md q s) + ∑ u, ∑ s, ∑ t, m.Γ (md p s) (md u t) (md q s) (md u t)
  · refine (S2 fun s => S2 fun t => out t fun p => m.c (md p s) m.Ψ).eq fun p q => ?_
    --> p q : Fin n  ⊢ (long)
    simp only [m.ac, inner_sub_left, inner_sub_right, real_inner_smul_left, real_inner_smul_right, e1, e2, m.G]
    simp only [m.total_c, m.total_Ψ, map_smul, inner_add_right, real_inner_smul_right, m.inner_c, gg, cnt, md2, dl, m.normal, mdd]
    have k (u : Fin n) (s t) : m.Γ (md u t) (md q s) (md u t) (md p s) = m.Γ (md p s) (md u t) (md q s) (md u t) := by rw [sw, m.Γ_comm]
    simp only [k]
    by_cases e : p = q
    --> e : p = q  ⊢ (long)
    · subst e; simp [sum_add_distrib, dd, mul_sub, ← ite_and]; /-> k : ∀ (u : Fin n) (s t : Fin 2), m.Γ (md u t) (md p s) (md u t) (md p s) = m.Γ (md p s) (md u t) (md p s) (md u t)  ⊢ (long) -/ ring
    --> e : ¬p = q  ⊢ (long)
    · simp [sum_add_distrib, dd, mul_sub, e, Ne.symm e, m.γ_comm (md q _)]; ring
  --> ⊢ Pos (KG0 … …)
  · refine (Pos.inner fun x : Option (Fin n × Fin n) => x.elim m.Ψ fun x => E 0 0 x + E 1 1 x).eq ?_
    --> ⊢ ∀ (x y : Option (Fin n × Fin n)), KG0 … (fun p q r u => …) x y = inner ℝ (x.elim m.Ψ fun x => E 0 0 x + E 1 1 x) (y.elim m.Ψ fun x => E 0 0 x + E 1 1 x)
    rintro (_|⟨p,q⟩) (_|⟨r,s⟩) <;> simp only [KG0, Option.elim, E, inner_add_left, inner_add_right, e1, e2, m.G, m.normal, Fin.sum_univ_two, mdd]
    --> p q r s : Fin n  ⊢ (long)
    simp only [m.Γ_swap_right _ _ (md r _) (md q _)]; simp; ring
  --> ⊢ Pos fun x y => 3 * dd x.2 y.2 * ∑ s, m.γ (md x.1 s) (md y.1 s) - 2 * ∑ s, ∑ t, m.Γ (md x.1 s) (md y.2 t) (md y.1 s) (md x.2 t) - ∑ s, ∑ t, m.Γ (md x.1 s) (md y.2 t) (md x.2 s) (md y.1 t)
  · have k := (Pos.inner (E 0 1)).add (Pos.inner (E 1 0))
    --> k : Pos fun x y => inner ℝ (E 0 1 x) (E 0 1 y) + inner ℝ (E 1 0 x) (E 1 0 y)
    refine ((Pos.inner fun x => E 0 0 x - E 1 1 x).add (k.add k)).eq ?_
    --> ⊢ ∀ (x y : Fin n × Fin n), … = inner ℝ (E 0 0 x - E 1 1 x) (E 0 0 y - E 1 1 y) + (inner ℝ (E 0 1 x) (E 0 1 y) + inner ℝ (E 1 0 x) (E 1 0 y) + (inner ℝ (E 0 1 x) (E 0 1 y) + inner ℝ (E 1 0 x) (E 1 0 y)))
    rintro ⟨p,q⟩ ⟨r,s⟩
    --> p q r s : Fin n  ⊢ (long)
    simp only [E, inner_sub_left, inner_sub_right, m.G, Fin.sum_univ_two, mdd, m.Γ_swap_right _ _ (md r _) (md q _)]; simp; ring
  --> ⊢ Pos fun x y => 4 * dd x.1 y.1 * dd x.2 y.2 - 2 * dd x.1 y.2 * dd x.2 y.1 - 2 * dd x.1 y.1 * ∑ s, m.γ (md x.2 s) (md y.2 s) - 2 * dd x.2 y.2 * ∑ s, m.γ (md x.1 s) (md y.1 s) + dd x.1 y.2 * ∑ s, m.γ (md x.2 s) (md y.1 s) + dd x.2 y.1 * ∑ s, m.γ (md x.1 s) (md y.2 s) + ∑ s, ∑ t, m.Γ (md x.1 s) (md x.2 t) (md y.1 s) (md y.2 t)
  · refine (S2 fun s => S2 fun t => Pos.inner fun x : Fin n × Fin n => m.c (md x.1 s) (m.c (md x.2 t) m.Ψ)).eq ?_
    --> ⊢ ∀ (x y : Fin n × Fin n), … = inner ℝ ((m.c (md x.1 0)) ((m.c (md x.2 0)) m.Ψ)) ((m.c (md y.1 0)) ((m.c (md y.2 0)) m.Ψ)) + inner ℝ ((m.c (md x.1 0)) ((m.c (md x.2 1)) m.Ψ)) ((m.c (md y.1 0)) ((m.c (md y.2 1)) m.Ψ)) + (inner ℝ ((m.c (md x.1 1)) ((m.c (md x.2 0)) m.Ψ)) ((m.c (md y.1 1)) ((m.c (md y.2 0)) m.Ψ)) + inner ℝ ((m.c (md x.1 1)) ((m.c (md x.2 1)) m.Ψ)) ((m.c (md y.1 1)) ((m.c (md y.2 1)) m.Ψ)))
    rintro ⟨p,q⟩ ⟨r,s⟩
    --> p q r s : Fin n  ⊢ (long)
    simp only [m.Q, mdd, m.γ_comm (md r _), m.γ_comm (md s _), m.Γ_comm (md r _)]; simp; ring

lemma rdm_state {n : ℕ} {ψ : Config 16 → ℝ} {f : ℕ → Space → ℝ} (hP : Pauli 8 ψ) (hψ : Rapid ψ) (h1 : ∫ x, ψ x^2 = 1)
    (hf : ∀ p < n, Rapid (f p)) (ho : ∀ p < n, ∀ q < n, ∫ x, f p x * f q x = if p = q then 1 else 0) :
    Rdm (fun p q : Fin n => ∑ s : Fin 2, spinRdm₁ 8 ψ s (f p) (f q))
      fun p q r u => ∑ s : Fin 2, ∑ t : Fin 2, spinRdm₂ 8 ψ s t (f p) (f q) (f r) (f u) := by
  obtain ⟨m, a, b⟩ := exists_spinOrbitals (n := 2*n) (· % 2) (f := fun p => f (p/2)) (by norm_num) hP hψ h1 (fun p _ => hf _ (by omega))
    (psd_congr (A := fun _ _ => 0) (fun x => by simp) fun p _ q _ => by
      --> p : ℕ;  x✝¹ : p < 2 * n;  q : ℕ;  x✝ : q < 2 * n
      --> ⊢ 0 = δ p q - δ (p % 2) (q % 2) * ∫ (y : Space), f (p / 2) y * f (q / 2) y
      rw [ho _ (by omega) _ (by omega)]; unfold δ; /-> ⊢ 0 = (if p = q then 1 else 0) - (if p % 2 = q % 2 then 1 else 0) * if p / 2 = q / 2 then 1 else 0 -/ split_ifs <;> first | omega | simp)
  --> m : SpinOrbitals (fun x => x % 2) (spinCount 16 8)
  --> a : ∀ p < 2 * n, ∀ q < 2 * n, p % 2 = q % 2 → m.γ p q = spinRdm₁ 8 ψ (p % 2) (f (p / 2)) (f (q / 2))
  --> b : ∀ p < 2 * n, ∀ q < 2 * n, ∀ r < 2 * n, ∀ s < 2 * n, p % 2 = r % 2 → q % 2 = s % 2 → m.Γ p q r s = spinRdm₂ 8 ψ (p % 2) (q % 2) (f (p / 2)) (f (q / 2)) (f (r / 2)) (f (s / 2))
  have l (p : Fin n) (s) : md p s < 2*n := by unfold md; /-> ⊢ 2 * ↑p + ↑s < 2 * n -/ omega
  convert rdm_modes n m using 1
  --> ⊢ (fun p q => ∑ s, spinRdm₁ 8 ψ (↑s) (f ↑p) (f ↑q)) = fun p q => ∑ s, m.γ (md p s) (md q s)
  · ext p q; /-> p q : Fin n  ⊢ ∑ s, spinRdm₁ 8 ψ (↑s) (f ↑p) (f ↑q) = ∑ s, m.γ (md p s) (md q s) -/ exact sum_congr rfl fun s _ => by rw [a _ (l _ _) _ (l _ _)] <;> simp only [md2, md3]
  --> ⊢ (fun p q r u => …) = fun p q r u => ∑ s, ∑ t, m.Γ (md p s) (md q t) (md r s) (md u t)
  · ext p q r u; /-> p q r u : Fin n  ⊢ ∑ s, ∑ t, spinRdm₂ 8 ψ (↑s) (↑t) (f ↑p) (f ↑q) (f ↑r) (f ↑u) = ∑ s, ∑ t, m.Γ (md p s) (md q t) (md r s) (md u t) -/ exact sum_congr rfl fun s _ => sum_congr rfl fun t _ => by rw [b _ (l _ _) _ (l _ _) _ (l _ _) _ (l _ _)] <;> simp only [md2, md3]
end NN
end
end

-- Module Blk
def Blk.Facts : Prop :=
  (∀ «r» : ℕ, «r» < (2 : ℕ) → (∀ «p» : ℕ, «p» < (Numerics.«no» «r») → (∀ «q» : ℕ, «q» < (Numerics.«no» «r») → (((((Numerics.«zk» «r» (0 : ℕ) «p» «q») + (Numerics.«om» «r» «q»)) % (32 : ℕ)) = (Numerics.«om» «r» «p»)) ∧ (((((Numerics.«zk» «r» (1 : ℕ) «p» «q») + (Numerics.«om» … (the rest restates the numerics in Lean)
section
noncomputable section
namespace NN
open QM Finset Numerics
lemma zG_eq (r m a b) : zG r m a b = zG_ r m a b := by unfold zG; ragged
lemma ZT_dual {X : Type} [Fintype X] (r y) (p q : X → ℕ) : Dual fun a b => ZT r y (p a) (q a) (p b) (q b) := by
  convert dual_gram (fun a => zk r y (p a) (q a)) (fun k => zr r (k/32)) (fun k a t => zS r (k/32) * zL (zo r (k/32) + zi r y (p a) (q a) * zr r (k/32) + t)) using 3 with a b
  --> a b : X
  --> ⊢ ZT r y (p a) (q a) (p b) (q b) = if zk r y (p a) (q a) = zk r y (p b) (q b) then ∑ k ∈ range (zr r (zk r y (p a) (q a) / 32)), zS r (zk r y (p a) (q a) / 32) * zL (zo r (zk r y (p a) (q a) / 32) + zi r y (p a) (q a) * zr r (zk r y (p a) (q a) / 32) + k) * (zS r (zk r y (p a) (q a) / 32) * zL (zo r (zk r y (p a) (q a) / 32) + zi r y (p b) (q b) * zr r (zk r y (p a) (q a) / 32) + k)) else 0
  rw [ZT, zG_eq, zG_, if_pos min_le_max, mul_sum]; congr 1
  --> ⊢ ∑ i ∈ …, zS r (zk r y (p a) (q a) / 32) ^ 2 * (zL (zo r (zk r y (p a) (q a) / 32) + max (zi r y (p a) (q a)) (zi r y (p b) (q b)) * zr r (zk r y (p a) (q a) / 32) + i) * zL (zo r (zk r y (p a) (q a) / 32) + min (zi r y (p a) (q a)) (zi r y (p b) (q b)) * zr r (zk r y (p a) (q a) / 32) + i)) = ∑ k ∈ range (zr r (zk r y (p a) (q a) / 32)), …
  refine sum_congr rfl fun _ _ => ?_
  --> x✝ : x✝¹ ∈ range (zr r (zk r y (p a) (q a) / 32))
  --> ⊢ zS r (zk r y (p a) (q a) / 32) ^ 2 * (zL (… + x✝¹) * zL (… + x✝¹)) = zS r (zk r y (p a) (q a) / 32) * zL (… + x✝¹) * (zS r (zk r y (p a) (q a) / 32) * zL (… + x✝¹))
  rcases le_total (zi r y (p a) (q a)) (zi r y (p b) (q b)) with h|h <;> simp only [min_eq_left, min_eq_right, max_eq_left, max_eq_right, h] <;> ring
variable (F : One.Facts) (E : Eri.Facts) (B : Blk.Facts) {r : ℕ} (hr : r < 2)
include B hr in
lemma blk_baz {m g} (hm : m < 9) (hg : g < 2) : BazN (bn r m) (MB r m g) (YB r m g) := by
  obtain ⟨-, -, d, ⟨s0, t0, q⟩, P, -⟩ := B
  --> d : ∀ r < 2, ∀ m < 9, ∀ i < bn r m, bp r m i < no r ∧ bq r m i ≤ bp r m i ∧ om r (bp r m i) + om r (bq r m i) = m + 18 ∧ bi r (bp r m i) (bq r m i) = i ∧ ∀ g < 2, rm r (bo r m g + i) = m ∧ rg r (bo r m g + i) = g ∧ ri r (bo r m g + i) = i
  --> s0 : 0 < sM;  t0 : 0 < sY
  --> q : ∀ r < 2, ∀ m < 9, ∀ g < 2, ∀ i < bn r m, ∀ j < bn r m, Mq (row r m g i) j < 4294967296 ∧ Yq (row r m g i) j < 4294967296
  --> P : ∀ r < 2, ∀ g < 2, ∀ a < 3, ∀ b < 3, psd (bn r (a * 3 + b)) fun i j => PB r (a * 3 + b) g i j
  have d := fun i hi => (d r hr m hm i hi).2.2.2.2 g hg
  --> d : ∀ i < bn r m, rm r (bo r m g + i) = m ∧ rg r (bo r m g + i) = g ∧ ri r (bo r m g + i) = i
  have q := q r hr m hm g hg
  --> q : ∀ i < bn r m, ∀ j < bn r m, Mq (row r m g i) j < 4294967296 ∧ Yq (row r m g i) j < 4294967296
  have P := P r hr g hg (m/3) (by omega) (m%3) (by omega)
  --> P : psd (bn r (m / 3 * 3 + m % 3)) fun i j => PB r (m / 3 * 3 + m % 3) g i j
  rw [Nat.div_add_mod'] at P
  --> P : psd (bn r m) fun i j => PB r m g i j
  have r1 (i) : row r m g i % 2 = r := by unfold row; /-> ⊢ ((bo r m g + i) * 2 + r) % 2 = r -/ omega
  have r2 (i) : row r m g i / 2 = bo r m g + i := by unfold row; /-> ⊢ ((bo r m g + i) * 2 + r) / 2 = bo r m g + i -/ omega
  have r3 (i : Fin (bn r m)) : rsz (row r m g i) = bn r m := by simp only [rsz, r1, r2, d i i.2]
  have r4 (i : Fin (bn r m)) (j) : sib (row r m g i) j = row r m g j := by simp only [sib, r1, r2, d i i.2]
  have y (i j : Fin (bn r m)) : Yq (row r m g i) j = Yq_ r m g (max j.1 i.1) (min j.1 i.1) := by
    simp only [Yq, r3, r4, j.2, if_true, r1, r2, d i i.2, Yl, d _ (max_lt j.2 i.2)]
  refine bazN_of (mul_pos two_pos s0) (mul_pos two_pos t0)
    (quad_round (Q := fun i j => Mq (row r m g i) j) (o := oM) (bw 0 r m g) (fun _ => lt_max_of_lt_right (by norm_num [tiny])) fun i hi j hj => ⟨by simp only [Mq, r1, r2, d i hi, Mq_, hj, if_true], (q i hi j hj).1⟩)
    (quad_round (Q := fun i j => Yq (row r m g i) j) (o := oY) (bw 1 r m g) (fun _ => lt_max_of_lt_right (by norm_num [tiny])) fun i hi j hj => ⟨?_, (q i hi j hj).2⟩) ?_
  --> i : ℕ;  hi : i < bn r m;  j : ℕ;  hj : j < bn r m
  --> ⊢ Yq (row r m g i) j = qz ((YB r m g i j + YB r m g j i) * sY + if i = j then oY + (qerr * ∑ k ∈ range (bn r m), bw 1 r m g k) / bw 1 r m g i else oY)
  · rw [y ⟨i,hi⟩ ⟨j,hj⟩, Yq_, if_pos min_le_max]
    --> ⊢ qz ((YB r m g (max ↑⟨j, hj⟩ ↑⟨i, hi⟩) (min ↑⟨j, hj⟩ ↑⟨i, hi⟩) + YB r m g (min ↑⟨j, hj⟩ ↑⟨i, hi⟩) (max ↑⟨j, hj⟩ ↑⟨i, hi⟩)) * sY + if max ↑⟨j, hj⟩ ↑⟨i, hi⟩ = min ↑⟨j, hj⟩ ↑⟨i, hi⟩ then oY + … / bw 1 r m g (max ↑⟨j, hj⟩ ↑⟨i, hi⟩) else oY) = qz ((YB r m g i j + YB r m g j i) * sY + if i = j then oY + (qerr * ∑ k ∈ range (bn r m), bw 1 r m g k) / bw 1 r m g i else oY)
    rcases le_total i j with h|h <;> simp only [min_eq_left, min_eq_right, max_eq_left, max_eq_right, h]
    --> h : i ≤ j
    --> ⊢ qz ((YB r m g j i + YB r m g i j) * sY + if j = i then oY + … / bw 1 r m g j else oY) = …
    simp only [add_comm (YB r m g j i), eq_comm (a := j)]
    --> ⊢ qz ((YB r m g i j + YB r m g j i) * sY + if i = j then … else oY) = …
    by_cases e : i = j <;> simp [e]
  --> ⊢ psd (bn r m) fun i j => 2 * sM * (2 * sY) * (↑(Mq (row r m g j) i) - oM) - ∑ k ∈ range (bn r m), ∑ l ∈ range (bn r m), (↑(Mq (row r m g i) k) - oM) * (↑(Yq (row r m g k) l) - oY) * (↑(Mq (row r m g j) l) - oM) - if i = j then 1 else 0
  let T (i j) := ∑ k ∈ range (bn r m), ∑ l ∈ range (bn r m), (Mq (row r m g i) k - oM) * (Yq (row r m g k) l - oY) * (Mq (row r m g j) l - oM)
  have ts (i j) : T i j = T j i := by
    simp only [T, sum_range]; rw [sum_comm]; refine sum_congr rfl fun k _ => sum_congr rfl fun l _ => ?_
    --> k : Fin (bn r m);  x✝¹ : k ∈ univ;  l : Fin (bn r m);  x✝ : l ∈ univ
    --> ⊢ (↑(Mq (row r m g i) ↑l) - oM) * (↑(Yq (row r m g ↑l) ↑k) - oY) * (↑(Mq (row r m g j) ↑k) - oM) = (↑(Mq (row r m g j) ↑k) - oM) * (↑(Yq (row r m g ↑k) ↑l) - oY) * (↑(Mq (row r m g i) ↑l) - oM)
    rw [y, y, max_comm, min_comm]; /-> ⊢ (↑(Mq (row r m g i) ↑l) - oM) * (↑(Yq_ r m g (max ↑l ↑k) (min ↑l ↑k)) - oY) * (↑(Mq (row r m g j) ↑k) - oM) = (↑(Mq (row r m g j) ↑k) - oM) * (↑(Yq_ r m g (max ↑l ↑k) (min ↑l ↑k)) - oY) * (↑(Mq (row r m g i) ↑l) - oM) -/ ring
  have t3 (i j : Fin (bn r m)) : T3 (row r m g i) (row r m g j) (bn r m) = T i j := by
    have l (x y o n) : (ldot x y o n 0 : ℝ) * 4294967296 + ldot x y o n 1 = ∑ t ∈ range n, (Mq x (o+t) : ℝ) * Rq y (o+t) := by
      norm_cast; /-> ⊢ ldot x y o n 0 * 4294967296 + ldot x y o n 1 = ∑ x_1 ∈ range n, Mq x (o + x_1) * Rq y (o + x_1) -/ simp only [ldot, sum_mul, ← sum_add_distrib, if_true, one_ne_zero, if_false, mul_assoc, ← mul_add, Nat.div_add_mod']
    simp only [T3, l, T, triple]
    rw [chunk _ fun k => (Mq (row r m g i) k : ℝ) * Rq (row r m g j) k]
    simp only [rR, rZ, rM, r3, r4, Rq, Nat.cast_ite, Nat.cast_sum, Nat.cast_mul]
    have ry (k : Fin (bn r m)) : rY (row r m g k) = ∑ l ∈ range (bn r m), (Yq (row r m g k) l : ℝ) := by rw [rY, r3]
    simp only [sum_range, Fin.is_lt, if_true, ry]
  intro x
  have := quad_nonneg P x
  --> this : 0 ≤ quad (bn r m) (fun i j => PB r m g i j) x
  change 0 ≤ quad _ _ x
  --> ⊢ 0 ≤ quad (bn r m) … x
  unfold PB at this
  --> this : 0 ≤ quad (bn r m) (fun i j => (2 * sM * (2 * sY) * (↑(Mq (row r m g j) i) - oM) - if i < j then 0 else ↑(if i = j then 1 else 2) * T3 (row r m g i) (row r m g j) (bn r m)) - if i = j then 1 else 0) x
  rw [quad_sub, quad_sub] at this ⊢
  --> this : 0 ≤ quad (bn r m) (fun i j => …) x - quad (bn r m) (fun i j => …) x - quad (bn r m) (fun i j => if i = j then 1 else 0) x
  --> ⊢ 0 ≤ quad (bn r m) (fun i j => …) x - quad (bn r m) (fun i j => …) x - quad (bn r m) (fun i j => if i = j then 1 else 0) x
  refine this.trans_eq (congrArg₂ _ (congrArg _ ?_) (by simp))
  --> ⊢ quad (bn r m) (fun i j => if i < j then 0 else ↑(if i = j then 1 else 2) * T3 (row r m g i) (row r m g j) (bn r m)) x = …
  apply mul_left_cancel₀ (two_ne_zero (α := ℝ))
  --> ⊢ 2 * quad (bn r m) (fun i j => if i < j then 0 else ↑(if i = j then 1 else 2) * T3 (row r m g i) (row r m g j) (bn r m)) x = 2 * quad (bn r m) (fun i j => ∑ k ∈ range (bn r m), ∑ l ∈ range (bn r m), (↑(Mq (row r m g i) k) - oM) * (↑(Yq (row r m g k) l) - oY) * (↑(Mq (row r m g j) l) - oM)) x
  rw [two_mul]; nth_rw 1 [← quad_transpose]; rw [← quad_add, ← quad_mul]
  --> ⊢ quad (bn r m) (fun i j => (if j < i then 0 else ↑(if j = i then 1 else 2) * T3 (row r m g j) (row r m g i) (bn r m)) + …) x = quad (bn r m) (fun i j => 2 * …) x
  refine quad_congr (fun i hi j hj => ?_) _
  --> i : ℕ;  hi : i < bn r m;  j : ℕ;  hj : j < bn r m
  --> ⊢ ((if j < i then 0 else ↑(if j = i then 1 else 2) * T3 (row r m g j) (row r m g i) (bn r m)) + if i < j then 0 else ↑(if i = j then 1 else 2) * T3 (row r m g i) (row r m g j) (bn r m)) = 2 * ∑ k ∈ range (bn r m), ∑ l ∈ range (bn r m), (↑(Mq (row r m g i) k) - oM) * (↑(Yq (row r m g k) l) - oY) * (↑(Mq (row r m g j) l) - oM)
  change _ = 2 * T i j
  --> ⊢ … = 2 * T i j
  rw [t3 ⟨i,hi⟩ ⟨j,hj⟩, t3 ⟨j,hj⟩ ⟨i,hi⟩, ts j i]
  --> ⊢ ((if j < i then 0 else ↑(if j = i then 1 else 2) * T i j) + if i < j then 0 else ↑(if i = j then 1 else 2) * T ↑⟨i, hi⟩ ↑⟨j, hj⟩) = 2 * T i j
  split_ifs <;> first | omega | (push_cast; ring)

def Hc (z : ℂ) := z.re + z.im
def pf (r : ℕ) (a : ℕ × ℕ) (x : Space × Space) := Hc (ph r a.1 x.1 * ph r a.2 x.2)
include F hr
lemma Y2_bar {p q s t} (a : p < no r) (b : q < no r) (c : s < no r) (d : t < no r) : Y2 r (ob r p) (ob r q) (ob r s) (ob r t) = Y2 r p q s t := by
  have o := @ok F r (by omega)
  --> o : ∀ {p : ℕ}, p < no r → OK r p
  simp only [Y2, (o a).bb, (o b).bb, (o c).bb, (o d).bb, add_comm]
include E
lemma M2_I {p q s t} (a : p < no r) (b : q < no r) (c : s < no r) (d : t < no r) :
    HasI (fun x => pf r (p,q) x * pf r (s,t) x * gs r 0 ‖x.1-x.2‖) (M2 r p q s t) := by
  have r4 : r < 4 := by omega
  refine ((I4_I F E r4 a (ok F r4 c).b b (ok F r4 d).b).re.add (I4_I F E r4 a c b d).im).eq (fun x => ?_) (by simp [M2])
  --> x : Space × Space
  --> ⊢ … = (ph r p x.1 * ph r (ob r s) x.1 * (ph r q x.2 * ph r (ob r t) x.2) * ↑(gs r 0 ‖x.1 - x.2‖)).re + (ph r p x.1 * ph r s x.1 * (ph r q x.2 * ph r t x.2) * ↑(gs r 0 ‖x.1 - x.2‖)).im
  simp [ph_bar F r4, c, d, pf, Hc]; ring
include B
lemma all_baz : Baz (range (no r) ×ˢ range (no r)) (fun x y => M2 r x.1 x.2 y.1 y.2) fun x y => Y2 r x.1 x.2 y.1 y.2 := by
  have r4 : r < 4 := by omega
  have o := @ok F r r4
  --> o : ∀ {p : ℕ}, p < no r → OK r p
  have om5 {p} (h : p < no r) : 5 ≤ om r p ∧ om r p ≤ 13 := by have := (o h).m; unfold ab at this; /-> this : om r p - 9 + (9 - om r p) < 5 -/ omega
  have msw {p q s t} (a : p < no r) (b : q < no r) (c : s < no r) (d : t < no r) : M2 r q p t s = M2 r p q s t := by
    rw [← (M2_I F E hr a b c d).2, ← (M2_I F E hr b a d c).2, Measure.volume_eq_prod, ← integral_prod_swap]
    --> ⊢ ∫ (z : Space × Space), pf r (q, p) z.swap * pf r (t, s) z.swap * gs r 0 ‖z.swap.1 - z.swap.2‖ ∂volume.prod volume = ∫ (x : Space × Space), (fun x => pf r (p, q) x * pf r (s, t) x * gs r 0 ‖x.1 - x.2‖) x ∂volume.prod volume
    congr 1; ext x; /-> x : Space × Space  ⊢ pf r (q, p) x.swap * pf r (t, s) x.swap * gs r 0 ‖x.swap.1 - x.swap.2‖ = … -/ simp only [pf, Prod.swap, norm_sub_rev, mul_comm]
  have ysw (p q s t) : Y2 r q p t s = Y2 r p q s t := by simp only [Y2, Y1, add_comm]
  have y0 {p q s t} (a : p < no r) (b : q < no r) (c : s < no r) (d : t < no r) (h : om r p + om r q ≠ om r s + om r t) : Y0 r p q s t = 0 := by
    have k := B.1 r hr
    --> k : ∀ p < no r, ∀ q < no r, (zk r 0 p q + om r q) % 32 = om r p ∧ (zk r 1 p q + om r q) % 32 = om r p ∧ zk r 2 p q % 32 = om r p + om r q ∧ zk r 3 p 0 % 32 = om r p ∧ zk r 4 p 0 % 32 = om r p
    have := om5 a; have := om5 b; have := om5 c; have := om5 d
    --> this✝² : 5 ≤ om r p ∧ om r p ≤ 13;  this✝¹ : 5 ≤ om r q ∧ om r q ≤ 13
    --> this✝ : 5 ≤ om r s ∧ om r s ≤ 13;  this : 5 ≤ om r t ∧ om r t ≤ 13
    have z {y p q s t} (h : zk r y p q ≠ zk r y s t) : ZT r y p q s t = 0 := by simp [ZT, h]
    rw [Y0, z (by have := (k p a s c).1; have := (k t d q b).1; omega), z (by have := (k p a t d).2.1; have := (k s c q b).2.1; /-> this✝ : (zk r 1 p t + om r t) % 32 = om r p;  this : (zk r 1 s q + om r q) % 32 = om r s  ⊢ zk r 1 p t ≠ zk r 1 s q -/ omega),
      z (by have := (k p a s c).2.1; have := (k t d q b).2.1; omega), z (by have := (k p a q b).2.2.1; have := (k s c t d).2.2.1; /-> this✝ : zk r 2 p q % 32 = om r p + om r q;  this : zk r 2 s t % 32 = om r s + om r t  ⊢ zk r 2 p q ≠ zk r 2 s t -/ omega)]
    --> ⊢ (0 - 2 * 0 - 0 + 0 + if q = t then Z1 r 4 p s - Z1 r 3 p s else 0) = 0
    split_ifs with e
    --> e : q = t  ⊢ 0 - 2 * 0 - 0 + 0 + (Z1 r 4 p s - Z1 r 3 p s) = 0
    · subst e; have := (k p a p a).2.2.2; have := (k s c s c).2.2.2
      --> d : q < no r;  h : om r p + om r q ≠ om r s + om r q
      --> this✝ : zk r 3 p 0 % 32 = om r p ∧ zk r 4 p 0 % 32 = om r p
      --> this : zk r 3 s 0 % 32 = om r s ∧ zk r 4 s 0 % 32 = om r s
      rw [Z1, Z1, z (by omega), z (by omega)]; /-> ⊢ 0 - 2 * 0 - 0 + 0 + (0 - 0) = 0 -/ simp
    --> e : ¬q = t  ⊢ 0 - 2 * 0 - 0 + 0 + 0 = 0
    · simp
  apply baz_all (fun x => (om r x.1 + om r x.2 - 18 : ℤ)) (fun x => (ob r x.1, ob r x.2)) <;> (try simp only [mem_product, mem_range, Prod.forall])
  --> ⊢ ∀ (a b : ℕ), a < no r ∧ b < no r → (ob r a < no r ∧ ob r b < no r) ∧ (ob r (ob r a), ob r (ob r b)) = (a, b) ∧ ↑(om r (ob r a)) + ↑(om r (ob r b)) - 18 = -(↑(om r a) + ↑(om r b) - 18)
  · rintro p q ⟨a, b⟩
    --> p q : ℕ;  a : p < no r;  b : q < no r
    --> ⊢ (ob r p < no r ∧ ob r q < no r) ∧ (ob r (ob r p), ob r (ob r q)) = (p, q) ∧ ↑(om r (ob r p)) + ↑(om r (ob r q)) - 18 = -(↑(om r p) + ↑(om r q) - 18)
    have := (o a).bm; have := (o b).bm
    --> this✝ : om r (ob r p) + om r p = 18;  this : om r (ob r q) + om r q = 18
    exact ⟨⟨(o a).b, (o b).b⟩, by rw [(o a).bb, (o b).bb], by omega⟩
  --> ⊢ ∀ (a b : ℕ), a < no r ∧ b < no r → ∀ (a_2 b_1 : ℕ), a_2 < no r ∧ b_1 < no r → M2 r (ob r a) (ob r b) (ob r a_2) (ob r b_1) = M2 r a b a_2 b_1 ∧ Y2 r (ob r a) (ob r b) (ob r a_2) (ob r b_1) = Y2 r a b a_2 b_1
  · rintro p q ⟨a, b⟩ s t ⟨c, d⟩
    --> p q : ℕ;  a : p < no r;  b : q < no r;  s t : ℕ;  c : s < no r;  d : t < no r
    --> ⊢ M2 r (ob r p) (ob r q) (ob r s) (ob r t) = M2 r p q s t ∧ Y2 r (ob r p) (ob r q) (ob r s) (ob r t) = Y2 r p q s t
    refine ⟨?_, Y2_bar F hr a b c d⟩
    --> ⊢ M2 r (ob r p) (ob r q) (ob r s) (ob r t) = M2 r p q s t
    rw [M2, M2, (o c).bb, (o d).bb, ← (I4_I F E r4 a (o c).b b (o d).b).re.2, ← (I4_I F E r4 (o a).b c (o b).b d).re.2]
    --> ⊢ ∫ (x : Space × Space), (fun x => (ph r (ob r p) x.1 * ph r s x.1 * (ph r (ob r q) x.2 * ph r t x.2) * ↑(gs r 0 ‖x.1 - x.2‖)).re) x = ∫ (x : Space × Space), (fun x => (ph r p x.1 * ph r (ob r s) x.1 * (ph r q x.2 * ph r (ob r t) x.2) * ↑(gs r 0 ‖x.1 - x.2‖)).re) x
    congr 1; ext x; simp only [ph_bar F r4, a, b, c, d]; rw [← Complex.conj_re]; congr 1; /-> x : Space × Space  ⊢ (starRingEnd ℂ) ((starRingEnd ℂ) (ph r p x.1) * ph r s x.1 * ((starRingEnd ℂ) (ph r q x.2) * ph r t x.2) * ↑(gs r 0 ‖x.1 - x.2‖)) = ph r p x.1 * (starRingEnd ℂ) (ph r s x.1) * (ph r q x.2 * (starRingEnd ℂ) (ph r t x.2)) * ↑(gs r 0 ‖x.1 - x.2‖) -/ simp
  --> ⊢ ∀ (a b : ℕ), a < no r ∧ b < no r → ∀ (a_2 b_1 : ℕ), a_2 < no r ∧ b_1 < no r → ↑(om r a) + ↑(om r b) - 18 ≠ ↑(om r a_2) + ↑(om r b_1) - 18 → M2 r a b a_2 b_1 = 0 ∧ Y2 r a b a_2 b_1 = 0
  · rintro p q ⟨a, b⟩ s t ⟨c, d⟩ h
    --> p q : ℕ;  a : p < no r;  b : q < no r;  s t : ℕ;  c : s < no r;  d : t < no r
    --> h : ↑(om r p) + ↑(om r q) - 18 ≠ ↑(om r s) + ↑(om r t) - 18  ⊢ M2 r p q s t = 0 ∧ Y2 r p q s t = 0
    have := (o a).bm; have := (o b).bm; have := (o c).bm; have := (o d).bm
    --> this✝² : om r (ob r p) + om r p = 18;  this✝¹ : om r (ob r q) + om r q = 18
    --> this✝ : om r (ob r s) + om r s = 18;  this : om r (ob r t) + om r t = 18
    constructor
    --> ⊢ M2 r p q s t = 0
    · rw [M2, I4, if_neg (by omega)]
    --> ⊢ Y2 r p q s t = 0
    · rw [Y2, Y1, Y1, y0 a b c d (by omega), y0 b a d c (by omega), y0 (o a).b (o b).b (o c).b (o d).b (by omega), y0 (o b).b (o a).b (o d).b (o c).b (by omega)]; /-> ⊢ (0 + 0 + (0 + 0)) / 2 = 0 -/ simp
  --> ⊢ ∀ (k : ℕ), Baz ({x ∈ range (no r) ×ˢ range (no r) | ↑(om r x.1) + ↑(om r x.2) - 18 = ↑k}) (fun x y => M2 r x.1 x.2 y.1 y.2) fun x y => Y2 r x.1 x.2 y.1 y.2
  intro m
  --> m : ℕ
  --> ⊢ Baz ({x ∈ range (no r) ×ˢ range (no r) | ↑(om r x.1) + ↑(om r x.2) - 18 = ↑m}) (fun x y => M2 r x.1 x.2 y.1 y.2) fun x y => Y2 r x.1 x.2 y.1 y.2
  generalize hs : (range (no r) ×ˢ range (no r)).filter (fun x => (om r x.1 + om r x.2 - 18 : ℤ) = m) = s
  --> s : Finset (ℕ × ℕ);  hs : {x ∈ range (no r) ×ˢ range (no r) | ↑(om r x.1) + ↑(om r x.2) - 18 = ↑m} = s
  --> ⊢ Baz s (fun x y => M2 r x.1 x.2 y.1 y.2) fun x y => Y2 r x.1 x.2 y.1 y.2
  have ms (x : ℕ × ℕ) : x ∈ s ↔ x.1 < no r ∧ x.2 < no r ∧ om r x.1 + om r x.2 = m + 18 := by
    simp only [← hs, mem_filter, mem_product, mem_range]; /-> ⊢ (x.1 < no r ∧ x.2 < no r) ∧ ↑(om r x.1) + ↑(om r x.2) - 18 = ↑m ↔ … -/ omega
  rcases le_or_gt 9 m with hm|hm
  --> hm : 9 ≤ m
  · rw [show s = ∅ from eq_empty_of_forall_notMem fun x h => by obtain ⟨a, b, c⟩ := (ms x).1 h; have := om5 a; have := om5 b; /-> x : ℕ × ℕ;  h : x ∈ s;  a : x.1 < no r;  b : x.2 < no r;  c : om r x.1 + om r x.2 = m + 18;  this✝ : 5 ≤ om r x.1 ∧ om r x.1 ≤ 13;  this : 5 ≤ om r x.2 ∧ om r x.2 ≤ 13  ⊢ False -/ omega]
    --> ⊢ Baz ∅ (fun x y => M2 r x.1 x.2 y.1 y.2) fun x y => Y2 r x.1 x.2 y.1 y.2
    simp [Baz, QF]
  --> hm : m < 9
  have k1 := B.2.1 r hr m hm
  --> k1 : ∀ p < no r, ∀ q < no r, q > p ∨ om r p + om r q ≠ m + 18 ∨ bi r p q < bn r m ∧ bp r m (bi r p q) = p ∧ bq r m (bi r p q) = q
  have k2 := B.2.2.1 r hr m hm
  --> k2 : ∀ i < bn r m, bp r m i < no r ∧ bq r m i ≤ bp r m i ∧ om r (bp r m i) + om r (bq r m i) = m + 18 ∧ bi r (bp r m i) (bq r m i) = i ∧ ∀ g < 2, rm r (bo r m g + i) = m ∧ rg r (bo r m g + i) = g ∧ ri r (bo r m g + i) = i
  have l1 {i} (h) := (k2 i h).1
  --> l1 : ∀ {i : ℕ}, i < bn r m → bp r m i < no r
  have l2 {i} (h) := (k2 i h).2.1.trans_lt (l1 h)
  --> l2 : ∀ {i : ℕ}, i < bn r m → bq r m i < no r
  refine baz_split (n := bn r m) (fun i => (bp r m i, bq r m i)) (fun i => (bq r m i, bp r m i)) (bW r m) (bD r m)
    (fun _ _ => (lt_max_of_lt_right (by norm_num [tiny])).ne') (fun i h => by simp [ms, l1 h, l2 h, ← (k2 i h).2.2.1, add_comm]) (fun f => ?_)
    (fun i hi j hj => ⟨msw (l1 hi) (l2 hi) (l1 hj) (l2 hj), msw (l1 hi) (l2 hi) (l2 hj) (l1 hj), ysw .., ysw ..⟩) fun g hg => blk_baz B hr hm hg
  --> f : ℕ × ℕ → ℝ
  --> ⊢ ∑ x ∈ s, f x = ∑ i ∈ range (bn r m), bW r m i * (f (bp r m i, bq r m i) + f (bq r m i, bp r m i))
  let w (x : ℕ × ℕ) : ℝ := if x.2 ≤ x.1 then if x.1 = x.2 then 1/2 else 1 else 0
  have e : ∑ x ∈ s, w x * f x.swap = ∑ x ∈ s, w x.swap * f x := sum_equiv (.prodComm _ _) (fun x => by simp [ms]; omega) (by simp)
  trans ∑ x ∈ s, w x * (f x + f x.swap)
  --> ⊢ ∑ x ∈ s, f x = ∑ x ∈ s, w x * (f x + f x.swap)
  · simp only [mul_add, sum_add_distrib, e]; rw [← sum_add_distrib]
    --> ⊢ ∑ x ∈ s, f x = ∑ x ∈ s, (w x * f x + w x.swap * f x)
    refine sum_congr rfl fun x _ => ?_
    --> x : ℕ × ℕ;  x✝ : x ∈ s  ⊢ f x = w x * f x + w x.swap * f x
    simp only [w, Prod.swap]; /-> ⊢ f x = (if x.2 ≤ x.1 then if x.1 = x.2 then 1 / 2 else 1 else 0) * f x + (if x.1 ≤ x.2 then if x.2 = x.1 then 1 / 2 else 1 else 0) * f x -/ split_ifs <;> first | omega | ring
  --> ⊢ ∑ x ∈ s, w x * (f x + f x.swap) = …
  simp only [w, ite_mul (_ ≤ _), zero_mul, ← sum_filter]
  --> ⊢ ∑ a ∈ s with a.2 ≤ a.1, (if a.1 = a.2 then 1 / 2 else 1) * (f a + f a.swap) = …
  have k3 (x) (h : x ∈ s.filter fun x => x.2 ≤ x.1) : bi r x.1 x.2 < bn r m ∧ bp r m (bi r x.1 x.2) = x.1 ∧ bq r m (bi r x.1 x.2) = x.2 := by
    rw [mem_filter, ms] at h; have := k1 _ h.1.1 _ h.1.2.1; /-> h : (x.1 < no r ∧ x.2 < no r ∧ om r x.1 + om r x.2 = m + 18) ∧ x.2 ≤ x.1;  this : x.2 > x.1 ∨ om r x.1 + om r x.2 ≠ m + 18 ∨ bi r x.1 x.2 < bn r m ∧ bp r m (bi r x.1 x.2) = x.1 ∧ bq r m (bi r x.1 x.2) = x.2 -/ omega
  refine sum_nbij' (fun x => bi r x.1 x.2) (fun i => (bp r m i, bq r m i)) (fun x h => mem_range.2 (k3 x h).1) (fun i h => ?_) (fun x h => by simp only [k3 x h])
    (fun i h => (k2 i (mem_range.1 h)).2.2.2.1) fun x h => by simp [bW, k3 x h, Prod.swap]
  --> i : ℕ;  h : i ∈ range (bn r m)  ⊢ (bp r m i, bq r m i) ∈ {a ∈ s | a.2 ≤ a.1}
  have h := mem_range.1 h
  --> h : i < bn r m
  exact mem_filter.2 ⟨(ms _).2 ⟨l1 h, l2 h, (k2 i h).2.2.1⟩, (k2 i h).2.1⟩
end NN
end
end

-- Module Low
def Low.Facts : Prop :=
  (((0 : ℕ) < (Numerics.«nkm»)) ∧ ((((0 : ℝ) < (Numerics.«kcell» (0 : ℕ) (Numerics.«km» (Numerics.«nkm»)) (0 : ℝ))) ∧ (∀ «i» : ℕ, «i» < (Numerics.«nkm») → ((0 : ℝ) < (Numerics.«kcell» (0 : ℕ) (Numerics.«km» «i») (Numerics.«km» («i» + (1 : ℕ))))))) ∧ (∀ «r» : ℕ, «r» < (2 : ℕ) … (the rest restates the numerics in Lean)
section
noncomputable section
namespace NN
open QM Finset Numerics Real
lemma ZT_c (r y p q s t) : ZT r y p q s t = ZT r y s t p q := by
  unfold ZT; by_cases h : zk r y p q = zk r y s t
  --> h : zk r y p q = zk r y s t
  --> ⊢ (if zk r y p q = zk r y s t then zG r (zk r y p q / 32) (max (zi r y p q) (zi r y s t)) (min (zi r y p q) (zi r y s t)) else 0) = if zk r y s t = zk r y p q then zG r (zk r y s t / 32) (max (zi r y s t) (zi r y p q)) (min (zi r y s t) (zi r y p q)) else 0
  · rw [h, max_comm, min_comm]
  --> h : ¬zk r y p q = zk r y s t
  --> ⊢ (if zk r y p q = zk r y s t then zG r (zk r y p q / 32) (max (zi r y p q) (zi r y s t)) (min (zi r y p q) (zi r y s t)) else 0) = if zk r y s t = zk r y p q then zG r (zk r y s t / 32) (max (zi r y s t) (zi r y p q)) (min (zi r y s t) (zi r y p q)) else 0
  · rw [if_neg h, if_neg (Ne.symm h)]
lemma ow_pos (r t k) : 0 < ow r t k := lt_max_of_lt_right (by norm_num [tiny])
def wr (r : ℕ) (x : ℝ) := 1/x - gs r 4 x + cw r
lemma wr_w (r) {n} (i j : Fin n) : Weight fun x : Config n => wr r ‖x i - x j‖ :=
  ((show Weight fun x : Config n => 1/‖x i - x j‖ by fun_prop).sub (gs_t (by fun_prop) _ _).slow.weight).add (.const _)
def UU (r c t : ℕ) (x : ℝ) := ∑ k ∈ range 3, uC r c t k * exp (-uA r t k * x^2)
def vL (r : ℕ) (x : Space) := tw r 0 * VV r 1 x + tw r 1 * VV r 2 x - le_ * (1/‖x - ax (zc r 1)‖^2) - le_ * (1/‖x - ax (zc r 2)‖^2)
lemma vL_w (r) : Weight (vL r) := by unfold vL; /-> ⊢ Weight fun x => tw r 0 * VV r 1 x + tw r 1 * VV r 2 x - le_ * (1 / ‖x - ax (zc r 1)‖ ^ 2) - le_ * (1 / ‖x - ax (zc r 2)‖ ^ 2) -/ fun_prop

lemma lin4 {ι : Type} [Fintype ι] [DecidableEq ι] (b : ι → ι) (Y : ι → ι → ι → ι → ℝ) :
    ∃ M : ι × ι → ι × ι → ℝ, ∀ G, (S4 fun p q s t => Y p q s t * cx b G p q s t) = ∑ x, ∑ y, M x y * G x.1 x.2 y.1 y.2 := by
  let L : ((ι × ι) × ι × ι → ℝ) →ₗ[ℝ] ℝ := {
    toFun G := S4 fun p q s t => Y p q s t * cx b (fun p q s t => G ((p,q),s,t)) p q s t
    map_add' _ _ := by simp only [S4, ← sum_add_distrib, cx, Pi.add_apply]; congr! 4; /-> x✝⁵ x✝⁴ : (ι × ι) × ι × ι → ℝ;  x✝³ : ι;  a✝³ : x✝³ ∈ univ;  x✝² : ι;  a✝² : x✝² ∈ univ;  x✝¹ : ι;  a✝¹ : x✝¹ ∈ univ;  x✝ : ι;  a✝ : x✝ ∈ univ  ⊢ (long) -/ ring
    map_smul' _ _ := by simp only [S4, mul_sum, cx, Pi.smul_apply, smul_eq_mul, RingHom.id_apply]; congr! 4; ring }
  refine ⟨fun x y => L fun j => if (x,y) = j then 1 else 0, fun G => (L.pi_apply_eq_sum_univ fun x => G x.1.1 x.1.2 x.2.1 x.2.2).trans ?_⟩
  --> G : ι → ι → ι → ι → ℝ
  --> ⊢ (∑ i, G i.1.1 i.1.2 i.2.1 i.2.2 • L fun j => if i = j then 1 else 0) = ∑ x, ∑ y, (fun x y => L fun j => if (x, y) = j then 1 else 0) x y * G x.1 x.2 y.1 y.2
  rw [Fintype.sum_prod_type]; /-> ⊢ (∑ x, ∑ y, G (x, y).1.1 (x, y).1.2 (x, y).2.1 (x, y).2.2 • …) = ∑ x, ∑ y, (fun x y => L fun j => if (x, y) = j then 1 else 0) x y * G x.1 x.2 y.1 y.2 -/ simp only [smul_eq_mul, mul_comm]
lemma S4_bar {ι : Type} [Fintype ι] [DecidableEq ι] {b : ι → ι} (hb : Function.Involutive b) (f : ι → ι → ι → ι → ℝ) : (S4 fun p q s t => f (b p) (b q) (b s) (b t)) = S4 f :=
  Fintype.sum_bijective b hb.bijective _ _ fun _ => Fintype.sum_bijective b hb.bijective _ _ fun _ => Fintype.sum_bijective b hb.bijective _ _ fun _ => sum_inv hb _

variable (F : One.Facts) (E : Eri.Facts) (B : Blk.Facts) (R : Rad.Facts) (H : Leh.Facts) (G : Geo.Facts) (L : Low.Facts) {r : ℕ} (hr : r < 2)
include L hr
lemma kw {x : ℝ} (hx : 0 < x) : 0 < gs r 0 x ∧ 1 ≤ gs r 0 x * wr r x := by
  obtain ⟨c1, c2⟩ := L.1.2.2 r hr
  --> c1 : cw r = cw 0
  --> c2 : ∀ s < 2, ng r (4 * s) = ng 0 (4 * s) ∧ ∀ i < ng 0 (4 * s), gc r (4 * s) i = gc 0 (4 * s) i ∧ ga r (4 * s) i = ga 0 (4 * s) i
  have e (s) (h : s < 2) : gs r (4*s) x = gs 0 (4*s) x := sum_congr (by rw [(c2 s h).1]) fun i hi => by simp only [(c2 s h).2 i (mem_range.1 hi)]
  rw [wr, c1, e 0 two_pos, e 1 one_lt_two]
  --> ⊢ 0 < gs 0 (4 * 0) x ∧ 1 ≤ gs 0 (4 * 0) x * (1 / x - gs 0 (4 * 1) x + cw 0)
  have n (i) : 0 ≤ km i := by unfold km; /-> ⊢ 0 ≤ if i = 0 then 0 else rexp (kpar 0 + kpar 1 * (↑i / ↑nkm - 0.5) + kpar 2 * (↑i / ↑nkm - 0.5) ^ 5) -/ split_ifs <;> positivity
  have k {a b} (h : 0 < kcell 0 a b) (ha : 0 ≤ a) (h1 : a ≤ x) (h2 : b = 0 ∨ x ≤ b) : 0 < gs 0 0 x ∧ 1 ≤ gs 0 0 x * wr 0 x := by
    obtain ⟨p, q⟩ := lt_min_iff.1 h
    --> p : 0 < glo 0 0 2 a b;  q : 0 < glo 0 0 2 a b * (glow 0 4 (-1) 1 0 1 a b + cw 0) - 1
    have u := glo_le 0 0 2 ha hx h1 h2
    --> u : glo 0 0 2 a b ≤ gs 0 0 x
    have v := glow_le 0 4 (-1) 1 (y := 0) (z := 1) (by simp) ha hx h1 h2
    --> v : glow 0 4 (-1) 1 0 1 a b ≤ 0 / x ^ 2 + 1 / x + -1 * gs 0 4 x
    rw [sub_pos] at q
    --> q : 1 < glo 0 0 2 a b * (glow 0 4 (-1) 1 0 1 a b + cw 0)
    exact ⟨p.trans_le u, q.le.trans (mul_le_mul u (by rw [wr]; rw [zero_div] at v; linarith) (pos_of_mul_pos_right (one_pos.trans q) p.le).le (p.le.trans u))⟩
  rcases le_total (km nkm) x with h|h
  --> h : km nkm ≤ x
  · exact k L.1.2.1.1 (n _) h (.inl rfl)
  --> h : x ≤ km nkm
  obtain ⟨i, hi, a, b⟩ := exists_mesh_cell km L.1.1 ⟨by simpa [km] using hx.le, h⟩
  --> i : ℕ;  hi : i < nkm;  a : km i ≤ x;  b : x ≤ km (i + 1)
  exact k (L.1.2.1.2 i hi) (n _) a (.inr b)
lemma os_pos {t} (h : t < ng r 4) : 0 < os r t := by have := (L.2.1 r hr t h).2; unfold os; /-> this : 0 < ga r 4 t  ⊢ 0 < 1 / (2 * ga r 4 t) -/ positivity
lemma ons {t} (h : t < ng r 4) (x : Config 16) : ∑ i, (UU r 0 t ‖x i - ax (zc r 1)‖ + UU r 1 t ‖x i - ax (zc r 2)‖) - oE r t ≤
    ∑ i, ∑ j ∈ Iio i, gc r 4 t * exp (-ga r 4 t * ‖x i - x j‖^2) := by
  obtain ⟨c0, a0⟩ := L.2.1 r hr t h
  --> c0 : 0 < gc r 4 t;  a0 : 0 < ga r 4 t
  have s0 := os_pos L hr h
  --> s0 : 0 < os r t
  have k := mul_le_mul_of_nonneg_left ((posKernel_cloud_overlap (X := Space ⊕ ℕ × ℕ) (Sum.elim id fun a => ax (zc r (a.1+1))) (s := Sum.elim (fun _ => os r t) fun a => ow r t a.2)
    (by rintro (_|_); exacts [s0, ow_pos ..])).onsager (fun i => .inl (x i)) (range 2 ×ˢ range 3) (fun a => oq r t a.1 a.2) .inr) (show 0 ≤ oa r t by unfold oa; /-> ⊢ 0 ≤ gc r 4 t * √(os r t + os r t) ^ 3 -/ positivity)
  simp only [Sum.elim_inl, Sum.elim_inr, id, ax_sq, sum_product] at k
  have e (d : ℝ) : oa r t * (exp (-d / (os r t + os r t)) / √(os r t + os r t)^3) = gc r 4 t * exp (-ga r 4 t * d) := by
    rw [show -d / (os r t + os r t) = -ga r 4 t * d by unfold os; field_simp; ring, oa]; /-> ⊢ gc r 4 t * √(os r t + os r t) ^ 3 * (rexp (-ga r 4 t * d) / √(os r t + os r t) ^ 3) = gc r 4 t * rexp (-ga r 4 t * d) -/ field_simp
  have u (c y) : oa r t * ∑ k ∈ range 3, oq r t c k * (exp (-y^2 / (os r t + ow r t k)) / √(os r t + ow r t k)^3) = UU r c t y := by
    rw [mul_sum]; refine sum_congr rfl fun _ _ => ?_
    --> x✝ : x✝¹ ∈ range 3
    --> ⊢ oa r t * (oq r t c x✝¹ * (rexp (-y ^ 2 / (os r t + ow r t x✝¹)) / √(os r t + ow r t x✝¹) ^ 3)) = uC r c t x✝¹ * rexp (-uA r t x✝¹ * y ^ 2)
    rw [uC, uA, show ∀ a b : ℝ, -(1/a)*b = -b/a from fun _ _ => by ring]; /-> ⊢ … = oa r t * oq r t c x✝¹ / √(os r t + ow r t x✝¹) ^ 3 * rexp (-y ^ 2 / (os r t + ow r t x✝¹)) -/ ring
  refine le_of_eq_of_le ?_ (k.trans_eq (by simp only [mul_sum, e]))
  rw [oE, ← sub_sub, mul_sub]; congr 1
  --> ⊢ … - 8 * gc r 4 t = oa r t * ∑ i, (∑ x_1 ∈ range 2, ∑ x_2 ∈ range 3, oq r t x_1 x_2 * (rexp (-‖x i - ax (zc r (x_1 + 1))‖ ^ 2 / (os r t + ow r t x_2)) / √(os r t + ow r t x_2) ^ 3) - rexp (-‖x i - x i‖ ^ 2 / (os r t + os r t)) / √(os r t + os r t) ^ 3 / 2)
  rw [mul_sum]
  --> ⊢ … = ∑ i, oa r t * …
  simp only [mul_sub, ← mul_div_assoc _ _ (2:ℝ), e, sum_range_succ _ 1, sum_range_one, mul_add, u, sum_sub_distrib]
  --> ⊢ … = ∑ x_1, (UU r 0 t ‖x x_1 - ax (zc r (0 + 1))‖ + UU r 1 t ‖x x_1 - ax (zc r (1 + 1))‖) - ∑ x_1, gc r 4 t * rexp (-ga r 4 t * ‖x x_1 - x x_1‖ ^ 2) / 2
  simp; /-> ⊢ 8 * gc r 4 t = 16 * (gc r 4 t / 2) -/ ring
include G in
lemma pot_le : ∀ᵐ x : Config 16, En r - 120 * cw r - ∑ t ∈ range (ng r 4), oE r t + 16 * (kap r 0 + kap r 1) + ∑ i, vL r (x i) + ∑ i, ∑ j ∈ Iio i, wr r ‖x i - x j‖ ≤
    (molecule 16 8 (geo r)).potential x := by
  have p (c) (hc : c < 2) {x : ℝ} (hx : 0 < x) : kap r c ≤ le_/x^2 + -ZN c/x + -tw r c * gs r (c+1) x + ∑ t ∈ range (ng r 4), UU r c t x :=
    pmesh_le G (f := fun x => le_/x^2 + -ZN c/x + -tw r c * gs r (c+1) x + ∑ t ∈ range (ng r 4), UU r c t x) (((minorant_poles le_ (-ZN c) (.inl L.2.2.1.1)).add (gs_min _ r (c+1) (-tw r c) 5)).add (.sum (J := ng r 4) fun t ht => .sum (J := 3) fun k _ =>
      minorant_gaussian (a := uA r t k) (uC r c t k) (one_div_pos.2 (add_pos (os_pos L hr ht) (ow_pos ..))).le)) ((L.2.2.1.2 r hr).2 c hc) hx
  filter_upwards [ae_good r] with x ⟨_, b⟩
  --> x : Config 16;  left✝ : ∀ (i j : Fin 16), i ≠ j → 0 < ‖x i - x j‖
  --> b : ∀ (c : ℕ) (i : Fin 16), 0 < ‖x i - ax (zc r c)‖
  have a1 := sum_le_sum fun i (_ : i ∈ univ) => add_le_add (p 0 two_pos (b 1 i)) (p 1 one_lt_two (b 2 i))
  --> a1 : ∑ i, (kap r 0 + kap r 1) ≤ ∑ i, (le_ / ‖x i - ax (zc r 1)‖ ^ 2 + -ZN 0 / ‖x i - ax (zc r 1)‖ + -tw r 0 * gs r (0 + 1) ‖x i - ax (zc r 1)‖ + ∑ t ∈ range (ng r 4), UU r 0 t ‖x i - ax (zc r 1)‖ + (le_ / ‖x i - ax (zc r 2)‖ ^ 2 + -ZN 1 / ‖x i - ax (zc r 2)‖ + -tw r 1 * gs r (1 + 1) ‖x i - ax (zc r 2)‖ + ∑ t ∈ range (ng r 4), UU r 1 t ‖x i - ax (zc r 2)‖))
  have a2 := (sum_le_sum fun t (h : t ∈ range (ng r 4)) => ons L hr (mem_range.1 h) x).trans_eq
    (c := ∑ i, ∑ j ∈ Iio i, gs r 4 ‖x i - x j‖) (sum_comm.trans (sum_congr rfl fun _ _ => sum_comm))
  --> a2 : ∑ i ∈ range (ng r 4), (∑ i_1, (UU r 0 i ‖x i_1 - ax (zc r 1)‖ + UU r 1 i ‖x i_1 - ax (zc r 2)‖) - oE r i) ≤ ∑ i, ∑ j < i, gs r 4 ‖x i - x j‖
  rw [sum_sub_distrib, sum_comm] at a2
  --> a2 : ∑ y, ∑ x_1 ∈ range (ng r 4), (UU r 0 x_1 ‖x y - ax (zc r 1)‖ + UU r 1 x_1 ‖x y - ax (zc r 2)‖) - ∑ x ∈ range (ng r 4), oE r x ≤ ∑ i, ∑ j < i, gs r 4 ‖x i - x j‖
  have z0 : ZN 0 = 10 := by simp [ZN]
  have z1 : ZN 1 = 7 := by simp [ZN]
  rw [sum_const, card_fin, nsmul_eq_mul] at a1
  --> a1 : ↑16 * (kap r 0 + kap r 1) ≤ …
  simp only [geo_pot, vL, VV, wr, z0, z1, div_eq_mul_inv, sum_add_distrib, sum_sub_distrib, ← mul_sum, cnt120, zero_add, Nat.cast_ofNat] at a1 a2 ⊢
  --> a1 : 16 * (kap r 0 + kap r 1) ≤ le_ * ∑ i, (‖x i - ax (zc r 1)‖ ^ 2)⁻¹ + -10 * ∑ i, ‖x i - ax (zc r 1)‖⁻¹ + -tw r 0 * ∑ i, gs r 1 ‖x i - ax (zc r 1)‖ + ∑ x_1, ∑ t ∈ range (ng r 4), UU r 0 t ‖x x_1 - ax (zc r 1)‖ + (le_ * ∑ i, (‖x i - ax (zc r 2)‖ ^ 2)⁻¹ + -7 * ∑ i, ‖x i - ax (zc r 2)‖⁻¹ + -tw r 1 * ∑ i, gs r (1 + 1) ‖x i - ax (zc r 2)‖ + ∑ x_1, ∑ t ∈ range (ng r 4), UU r 1 t ‖x x_1 - ax (zc r 2)‖)
  --> a2 : ∑ x_1, ∑ x_2 ∈ range (ng r 4), UU r 0 x_2 ‖x x_1 - ax (zc r 1)‖ + ∑ x_1, ∑ x_2 ∈ range (ng r 4), UU r 1 x_2 ‖x x_1 - ax (zc r 2)‖ - ∑ x ∈ range (ng r 4), oE r x ≤ ∑ i, ∑ j < i, gs r 4 ‖x i - x j‖
  --> ⊢ … + (tw r 0 * ∑ i, gs r 1 ‖x i - ax (zc r 1)‖ + tw r 1 * ∑ i, gs r 2 ‖x i - ax (zc r 2)‖ - le_ * (1 * ∑ i, (‖x i - ax (zc r 1)‖ ^ 2)⁻¹) - le_ * (1 * ∑ i, (‖x i - ax (zc r 2)‖ ^ 2)⁻¹)) + (1 * ∑ i, ∑ i_1 < i, ‖x i - x i_1‖⁻¹ - ∑ x_1, ∑ x_2 < x_1, gs r 4 ‖x x_1 - x x_2‖ + 120 * cw r) ≤ 1 * ∑ i, ∑ i_1 < i, ‖x i - x i_1‖⁻¹ - (10 * ∑ i, ‖x i - ax (zc r 1)‖⁻¹ + 7 * ∑ i, ‖x i - ax (zc r 2)‖⁻¹) + En r
  linarith
include F R H in
lemma one_le {u : Space → ℝ} (h : Test u) : -dl r * ∫ y, u y^2 ≤ form₁ (vL r) u u + ∑ p : Fin (no r), ∑ q : Fin (no r), -hP r p q * ((∫ y, fo r p y * u y) * ∫ y, fo r q y * u y) := by
  have k := leh3 F R H hr h.trial
  --> k : ∑ p ∈ range (no r), ∑ q ∈ range (no r), hP r p q * ((∫ (x : Space), fo r p x * u x) * ∫ (x : Space), fo r q x * u x) ≤ tw r 0 * form₁ (VV r 1) u u + tw r 1 * form₁ (VV r 2) u u + dl r * ∫ (x : Space), u x * u x
  have g : 0 ≤ ∫ x, gradSq u x := integral_nonneg fun _ => by unfold gradSq; /-> x✝ : Space  ⊢ 0 x✝ ≤ ∑ k, pd (unit k) u x✝ ^ 2 -/ positivity
  have a (c) := mul_le_mul_of_nonneg_left (hardy h (ax (zc r c))) L.2.2.1.1.le
  --> a : ∀ (c : ℕ), le_ * ∫ (x : Space), 1 / ‖x - ax (zc r c)‖ ^ 2 * u x ^ 2 ≤ le_ * (4 * ∫ (x : Space), gradSq u x)
  have I {V : Space → ℝ} (w : Weight V) : HasI (fun x => V x * u x^2) (∫ x, V x * u x^2) := ⟨by fun_prop, rfl⟩
  have w (c) : Weight (VV r c) := by fun_prop
  have J (c) := (I (V := fun x => 1/‖x - ax (zc r c)‖^2) (by fun_prop)).mul (-le_)
  --> J : ∀ (c : ℕ), HasI (fun x => -le_ * (1 / ‖x - ax (zc r c)‖ ^ 2 * u x ^ 2)) (-le_ * ∫ (x : Space), 1 / ‖x - ax (zc r c)‖ ^ 2 * u x ^ 2)
  rw [form₁_self (vL_w r) h.trial, (((((I (w 1)).mul (tw r 0)).add ((I (w 2)).mul (tw r 1))).add ((J 1).add (J 2))).eq (g := fun x => vL r x * u x^2) (fun x => by unfold vL; ring) rfl).2]
  --> ⊢ -dl r * ∫ (y : Space), u y ^ 2 ≤ (∫ (x : Space), gradSq u x) / 2 + (((tw r 0 * ∫ (x : Space), VV r 1 x * u x ^ 2) + tw r 1 * ∫ (x : Space), VV r 2 x * u x ^ 2) + ((-le_ * ∫ (x : Space), 1 / ‖x - ax (zc r 1)‖ ^ 2 * u x ^ 2) + -le_ * ∫ (x : Space), 1 / ‖x - ax (zc r 2)‖ ^ 2 * u x ^ 2)) + …
  simp only [form₁_self (w _) h.trial, ← sq, sum_range, neg_mul, sum_neg_distrib] at k ⊢
  --> k : ∑ i, ∑ i_1, hP r ↑i ↑i_1 * ((∫ (x : Space), fo r (↑i) x * u x) * ∫ (x : Space), fo r (↑i_1) x * u x) ≤ tw r 0 * ((∫ (x : Space), gradSq u x) / 2 + ∫ (x : Space), VV r 1 x * u x ^ 2) + tw r 1 * ((∫ (x : Space), gradSq u x) / 2 + ∫ (x : Space), VV r 2 x * u x ^ 2) + dl r * ∫ (x : Space), u x ^ 2
  --> ⊢ -(dl r * ∫ (y : Space), u y ^ 2) ≤ (∫ (x : Space), gradSq u x) / 2 + (… + (-(le_ * …) + -(le_ * …))) + -∑ x, ∑ x_1, hP r ↑x ↑x_1 * ((∫ (y : Space), fo r (↑x) y * u y) * ∫ (y : Space), fo r (↑x_1) y * u y)
  linarith [a 1, a 2, mul_le_mul_of_nonneg_right (L.2.2.1.2 r hr).1 g]
include F E B
lemma two_le {u : Config 2 → ℝ} (h : Test u) (b : Fin (no r) → Fin (no r)) (hb : ∀ p, (b p).1 = ob r p) (bb : Function.Involutive b) :
    (S4 fun p q s t : Fin (no r) => Y2 r p q s t * cx b (fun p q s t => (∫ y, fo r p (y 0) * fo r q (y 1) * u y) * ∫ y, fo r s (y 0) * fo r t (y 1) * u y) p q s t) ≤ ∫ y, wr r ‖y 0 - y 1‖ * u y^2 := by
  have r4 : r < 4 := by omega
  obtain ⟨l, hl⟩ : ∃ l : ℕ → ℕ → ℝ, ∀ p q, HasI (fun y => fo r p (y 0) * fo r q (y 1) * u y) (l p q) := ⟨_, fun p q => ⟨by fun_prop, rfl⟩⟩
  let z (a : ℕ × ℕ) := (l a.1 (ob r a.2) + l (ob r a.1) a.2 + l a.1 a.2 - l (ob r a.1) (ob r a.2))/2
  obtain ⟨c, hc⟩ := all_baz F E B hr z
  --> c : ℕ × ℕ → ℝ
  --> hc : QF (range (no r) ×ˢ range (no r)) (fun x y => Y2 r x.1 x.2 y.1 y.2) z ≤ 2 * ∑ x ∈ range (no r) ×ˢ range (no r), c x * z x - QF (range (no r) ×ˢ range (no r)) (fun x y => M2 r x.1 x.2 y.1 y.2) c
  refine le_of_eq_of_le ?_ (hc.trans ?_)
  --> ⊢ … = QF (range (no r) ×ˢ range (no r)) (fun x y => Y2 r x.1 x.2 y.1 y.2) z
  · have k := S4_bar bb fun p q s t => z (p,q) * (z (s,t) * Y2 r p q s t)
    --> k : (S4 fun p q s t => z (↑(b p), ↑(b q)) * (z (↑(b s), ↑(b t)) * Y2 r ↑(b p) ↑(b q) ↑(b s) ↑(b t))) = S4 fun p q s t => z (↑p, ↑q) * (z (↑s, ↑t) * Y2 r ↑p ↑q ↑s ↑t)
    simp only [QF, sum_product, sum_range, mul_sum]
    --> ⊢ … = ∑ i, ∑ i_1, ∑ x, ∑ x_1, z (↑i, ↑i_1) * (z (↑x, ↑x_1) * Y2 r ↑i ↑i_1 ↑x ↑x_1)
    apply mul_left_cancel₀ (two_ne_zero (α := ℝ))
    --> ⊢ (2 * S4 …) = 2 * …
    refine Eq.trans ?_ ((congrArg₂ (·+·) k rfl).trans (two_mul _).symm)
    --> ⊢ … = (S4 fun p q s t => z (↑(b p), ↑(b q)) * (z (↑(b s), ↑(b t)) * Y2 r ↑(b p) ↑(b q) ↑(b s) ↑(b t))) + S4 fun p q s t => z (↑p, ↑q) * (z (↑s, ↑t) * Y2 r ↑p ↑q ↑s ↑t)
    simp only [S4, mul_sum, ← sum_add_distrib]; congr! 4 with p _ q _ s _ t
    --> p : Fin (no r);  a✝³ : p ∈ univ;  q : Fin (no r);  a✝² : q ∈ univ;  s : Fin (no r);  a✝¹ : s ∈ univ
    --> t : Fin (no r);  a✝ : t ∈ univ  ⊢ 2 * (Y2 r ↑p ↑q ↑s ↑t * …) = … + …
    simp only [cx, hb, (hl _ _).2, Y2_bar F hr p.2 q.2 s.2 t.2, z, fun p : Fin (no r) => (ok F r4 p.2).bb]; ring
  --> ⊢ 2 * ∑ x ∈ range (no r) ×ˢ range (no r), c x * z x - QF (range (no r) ×ˢ range (no r)) (fun x y => M2 r x.1 x.2 y.1 y.2) c ≤ …
  have m {a} (h : a ∈ range (no r) ×ˢ range (no r)) : a.1 < no r ∧ a.2 < no r := by simpa using h
  have I1 (a) (ha : a ∈ range (no r) ×ˢ range (no r)) : HasI (fun y : Config 2 => pf r a (y 0, y 1) * u y) (z a) :=
    (((((hl a.1 (ob r a.2)).add (hl (ob r a.1) a.2)).add (hl a.1 a.2)).add ((hl (ob r a.1) (ob r a.2)).mul (-1))).mul (1/2)).eq
      (fun y => by simp only [fo_ph, ph_bar F r4 (m ha).1, ph_bar F r4 (m ha).2]; simp [pf, Hc]; ring) (by simp only [z]; /-> a : ℕ × ℕ;  ha : a ∈ range (no r) ×ˢ range (no r)  ⊢ (l a.1 (ob r a.2) + l (ob r a.1) a.2 + l a.1 a.2 - l (ob r a.1) (ob r a.2)) / 2 = 1 / 2 * (l a.1 (ob r a.2) + l (ob r a.1) a.2 + l a.1 a.2 + -1 * l (ob r a.1) (ob r a.2)) -/ ring)
  have I2 (a) (ha) (d) (hd) : HasI (fun y : Config 2 => pf r a (y 0, y 1) * pf r d (y 0, y 1) * gs r 0 ‖y 0 - y 1‖) (M2 r a.1 a.2 d.1 d.2) :=
    have k := M2_I F E hr (@m a ha).1 (m ha).2 (@m d hd).1 (m hd).2
    ⟨(volume_preserving_finTwoArrow Space).integrable_comp_of_integrable k.1, ((volume_preserving_finTwoArrow Space).integral_comp' _).trans k.2⟩
  have w := wr_w r (0 : Fin 2) 1
  --> w : Weight fun x => wr r ‖x 0 - x 1‖
  rw [sub_le_iff_le_add]
  --> ⊢ … ≤ (∫ (y : Config 2), wr r ‖y 0 - y 1‖ * u y ^ 2) + …
  refine ((HasI.sum _ fun a ha => (I1 a ha).mul (c a)).mul 2).le (HasI.add (f := fun y : Config 2 => wr r ‖y 0 - y 1‖ * u y^2) ⟨by fun_prop, rfl⟩
    (HasI.sum _ fun a ha => (HasI.sum _ fun d hd => (I2 a ha d hd).mul (c d)).mul (c a))) ?_
  --> ⊢ ∀ᵐ (x : Config 2), 2 * ∑ i ∈ range (no r) ×ˢ range (no r), c i * (pf r i (x 0, x 1) * u x) ≤ wr r ‖x 0 - x 1‖ * u x ^ 2 + ∑ i ∈ range (no r) ×ˢ range (no r), c i * ∑ i_1 ∈ range (no r) ×ˢ range (no r), c i_1 * (pf r i (x 0, x 1) * pf r i_1 (x 0, x 1) * gs r 0 ‖x 0 - x 1‖)
  filter_upwards [ae_distinct] with y hy
  --> y : Config 2;  hy : ∀ (i j : Fin 2), i ≠ j → y i ≠ y j
  --> ⊢ 2 * ∑ i ∈ range (no r) ×ˢ range (no r), c i * (pf r i (y 0, y 1) * u y) ≤ wr r ‖y 0 - y 1‖ * u y ^ 2 + ∑ i ∈ range (no r) ×ˢ range (no r), c i * ∑ i_1 ∈ range (no r) ×ˢ range (no r), c i_1 * (pf r i (y 0, y 1) * pf r i_1 (y 0, y 1) * gs r 0 ‖y 0 - y 1‖)
  obtain ⟨k0, k1⟩ := kw L hr (norm_sub_pos_iff.2 (hy 0 1 (by decide)))
  --> k0 : 0 < gs r 0 ‖y 0 - y 1‖;  k1 : 1 ≤ gs r 0 ‖y 0 - y 1‖ * wr r ‖y 0 - y 1‖
  have e (a d) : c d * (pf r a (y 0, y 1) * pf r d (y 0, y 1) * gs r 0 ‖y 0 - y 1‖) = pf r a (y 0, y 1) * (gs r 0 ‖y 0 - y 1‖ * (c d * pf r d (y 0, y 1))) := by ring
  simp only [e, ← mul_sum]; simp only [← mul_assoc, ← sum_mul]
  --> ⊢ (2 * ∑ i ∈ range (no r) ×ˢ range (no r), c i * pf r i (y 0, y 1)) * u y ≤ wr r ‖y 0 - y 1‖ * u y ^ 2 + (∑ i ∈ range (no r) ×ˢ range (no r), c i * pf r i (y 0, y 1)) * gs r 0 ‖y 0 - y 1‖ * ∑ i ∈ range (no r) ×ˢ range (no r), c i * pf r i (y 0, y 1)
  generalize ∑ a ∈ range (no r) ×ˢ range (no r), c a * pf r a (y 0, y 1) = g
  --> g : ℝ  ⊢ 2 * g * u y ≤ wr r ‖y 0 - y 1‖ * u y ^ 2 + g * gs r 0 ‖y 0 - y 1‖ * g
  refine le_of_mul_le_mul_left ?_ k0
  --> ⊢ gs r 0 ‖y 0 - y 1‖ * (2 * g * u y) ≤ gs r 0 ‖y 0 - y 1‖ * (wr r ‖y 0 - y 1‖ * u y ^ 2 + g * gs r 0 ‖y 0 - y 1‖ * g)
  linarith [sq_nonneg (u y - gs r 0 ‖y 0 - y 1‖ * g), mul_le_mul_of_nonneg_right k1 (sq_nonneg (u y))]
omit F E B L hr in
lemma sym4 {ι : Type} [Fintype ι] [DecidableEq ι] {b : ι → ι} (hb : Function.Involutive b) (Y G : ι → ι → ι → ι → ℝ) (h1 : ∀ p q s t, G p q s t = G q p t s) (h2 : ∀ p q s t, G (b p) (b q) (b s) (b t) = G p q s t) :
    (S4 fun p q s t => (Y p q s t + Y q p t s + (Y (b p) (b q) (b s) (b t) + Y (b q) (b p) (b t) (b s)))/2 * G p q s t) = 2 * S4 fun p q s t => Y p q s t * G p q s t := by
  have a := S4_bar hb fun p q s t => (Y p q s t + Y q p t s) * G p q s t
  --> a : (S4 fun p q s t => (Y (b p) (b q) (b s) (b t) + Y (b q) (b p) (b t) (b s)) * G (b p) (b q) (b s) (b t)) = S4 fun p q s t => (Y p q s t + Y q p t s) * G p q s t
  have c : (S4 fun p q s t => Y q p t s * G p q s t) = S4 fun p q s t => Y p q s t * G p q s t := by rw [S4a, S4c]; congr! 6; /-> x✝³ x✝² x✝¹ x✝ : ι  ⊢ G x✝² x✝³ x✝ x✝¹ = G x✝³ x✝² x✝¹ x✝ -/ exact h1 ..
  simp only [h2, S4, div_mul_eq_mul_div, ← sum_div, add_mul, sum_add_distrib] at a c ⊢
  --> a : ∑ x, ∑ x_1, ∑ x_2, ∑ x_3, Y (b x) (b x_1) (b x_2) (b x_3) * G x x_1 x_2 x_3 + ∑ x, ∑ x_1, ∑ x_2, ∑ x_3, Y (b x_1) (b x) (b x_3) (b x_2) * G x x_1 x_2 x_3 = ∑ x, ∑ x_1, ∑ x_2, ∑ x_3, Y x x_1 x_2 x_3 * G x x_1 x_2 x_3 + ∑ x, ∑ x_1, ∑ x_2, ∑ x_3, Y x_1 x x_3 x_2 * G x x_1 x_2 x_3
  --> c : ∑ x, ∑ x_1, ∑ x_2, ∑ x_3, Y x_1 x x_3 x_2 * G x x_1 x_2 x_3 = ∑ x, ∑ x_1, ∑ x_2, ∑ x_3, Y x x_1 x_2 x_3 * G x x_1 x_2 x_3
  --> ⊢ (∑ x, ∑ x_1, ∑ x_2, ∑ x_3, Y x x_1 x_2 x_3 * G x x_1 x_2 x_3 + ∑ x, ∑ x_1, ∑ x_2, ∑ x_3, Y x_1 x x_3 x_2 * G x x_1 x_2 x_3 + (∑ x, ∑ x_1, ∑ x_2, ∑ x_3, Y (b x) (b x_1) (b x_2) (b x_3) * G x x_1 x_2 x_3 + ∑ x, ∑ x_1, ∑ x_2, ∑ x_3, Y (b x_1) (b x) (b x_3) (b x_2) * G x x_1 x_2 x_3)) / 2 = 2 * ∑ x, ∑ x_1, ∑ x_2, ∑ x_3, Y x x_1 x_2 x_3 * G x x_1 x_2 x_3
  linarith
include R H G
theorem lower : Elow r ≤ (molecule 16 8 (geo r)).groundEnergy := by
  have r4 : r < 4 := by omega
  refine (regular_molecule ..).le_groundEnergy_iff_states.2 fun ψ ⟨s1, s2, P, n1⟩ => ?_
  --> ψ : (Fin 16 → Space) → ℝ;  x✝ : (molecule 16 8 (geo r)).IsState ψ;  s1 : ContDiff ℝ (↑⊤) ψ
  --> s2 : HasCompactSupport ψ;  P : (molecule 16 8 (geo r)).Allowed ψ
  --> n1 : ∫ (x : Fin 16 → Space), ψ x ^ 2 = 1  ⊢ Elow r ≤ (molecule 16 8 (geo r)).energy ψ
  have h : Test ψ := ⟨s1, s2⟩
  have fr (p) : Rapid (fo r p) := (fo_t r p).rapid
  let b (p : Fin (no r)) : Fin (no r) := ⟨ob r p, (ok F r4 p.2).b⟩
  have bb : ∀ p, b (b p) = p := fun p => Fin.ext (ok F r4 p.2).bb
  obtain ⟨g, Γ, D, hg, hΓ⟩ : ∃ g Γ, Rdm (ι := Fin (no r)) g Γ ∧ (∀ p q, g p q = ∑ s : Fin 2, spinRdm₁ 8 ψ s (fo r p) (fo r q)) ∧
    ∀ p q u v, Γ p q u v = ∑ s : Fin 2, ∑ t : Fin 2, spinRdm₂ 8 ψ s t (fo r p) (fo r q) (fo r u) (fo r v) :=
    ⟨_, _, rdm_state P h.trial.rapid n1 (fun p _ => fr p) (fo_on F r4), fun _ _ => rfl, fun _ _ _ _ => rfl⟩
  have e1 : ∑ p : Fin (no r), ∑ q : Fin (no r), hP r p q * g p q - 16 * dl r ≤ (∑ i, ∫ x, gradSqOf i ψ x)/2 + ∑ i, ∫ x, vL r (x i) * ψ x^2 := by
    have k (s) := lift_spin (up := 8) (f := fun p : Fin (no r) => fo r p) s (by norm_num) h (vL_w r) (fun p _ => fr p) fun u hu => one_le F R H L hr hu
    --> k : ∀ (s : ℕ), (↑(spinCount 16 8 s) * -dl r * ∫ (x : Config 16), ψ x ^ 2) - ∑ a, ∑ b, -hP r ↑a ↑b * spinRdm₁ 8 ψ s (fo r ↑a) (fo r ↑b) ≤ ∑ i with spin 8 i = s, ((∫ (x : Config 16), gradSqOf i ψ x) / 2 + ∫ (x : Config 16), vL r (x i) * ψ x ^ 2)
    have := add_spins (k 0) (k 1)
    --> this : (↑(spinCount 16 8 0) * -dl r * ∫ (x : Config 16), ψ x ^ 2) - ∑ a, ∑ b, -hP r ↑a ↑b * spinRdm₁ 8 ψ 0 (fo r ↑a) (fo r ↑b) + ((↑(spinCount 16 8 1) * -dl r * ∫ (x : Config 16), ψ x ^ 2) - ∑ a, ∑ b, -hP r ↑a ↑b * spinRdm₁ 8 ψ 1 (fo r ↑a) (fo r ↑b)) ≤ ∑ i, ((∫ (x : Config 16), gradSqOf i ψ x) / 2 + ∫ (x : Config 16), vL r (x i) * ψ x ^ 2)
    simp [n1, spinCount, sum_add_distrib, ← sum_div, hg, mul_add] at this ⊢
    --> this : -(8 * dl r) + ∑ x, ∑ x_1, hP r ↑x ↑x_1 * spinRdm₁ 8 ψ 0 (fo r ↑x) (fo r ↑x_1) + (-(8 * dl r) + ∑ x, ∑ x_1, hP r ↑x ↑x_1 * spinRdm₁ 8 ψ 1 (fo r ↑x) (fo r ↑x_1)) ≤ (∑ i, ∫ (x : Config 16), gradSqOf i ψ x) / 2 + ∑ x, ∫ (x_1 : Config 16), vL r (x_1 x) * ψ x_1 ^ 2
    --> ⊢ ∑ x, ∑ x_1, hP r ↑x ↑x_1 * spinRdm₁ 8 ψ 0 (fo r ↑x) (fo r ↑x_1) + ∑ x, ∑ x_1, hP r ↑x ↑x_1 * spinRdm₁ 8 ψ 1 (fo r ↑x) (fo r ↑x_1) ≤ (… + …) + 16 * dl r
    linarith
  have e2 : (S4 fun p q s t : Fin (no r) => Y2 r p q s t * cx b Γ p q s t) ≤ 2 * ∑ i, ∑ j ∈ Iio i, ∫ x, wr r ‖x i - x j‖ * ψ x^2 := by
    obtain ⟨M, hM⟩ := lin4 b fun p q s t => Y2 r p q s t
    --> M : Fin (no r) × Fin (no r) → Fin (no r) × Fin (no r) → ℝ
    --> hM : ∀ (G : Fin (no r) → Fin (no r) → Fin (no r) → Fin (no r) → ℝ), (S4 fun p q s t => Y2 r ↑p ↑q ↑s ↑t * cx b G p q s t) = ∑ x, ∑ y, M x y * G x.1 x.2 y.1 y.2
    have k := sum_le_sum fun s (_ : s ∈ range 2) => sum_le_sum fun t (_ : t ∈ range 2) =>
      lift_pairs (I := univ) (M := M) (f := fun a => fo r a.1) (g := fun a => fo r a.2) s t P h (wr_w r 0 1) (fun _ _ => ⟨fr _, fr _⟩)
        fun u hu _ => (hM _).ge.trans (two_le F E B L hr hu b (fun _ => rfl) bb)
    --> k : ∑ i ∈ range 2, ∑ i_1 ∈ range 2, ∑ a, ∑ b, M a b * spinRdm₂ 8 ψ i i_1 (fo r ↑a.1) (fo r ↑a.2) (fo r ↑b.1) (fo r ↑b.2) ≤ ∑ i ∈ range 2, ∑ i_1 ∈ range 2, ∑ i with spin 8 i = i, ∑ j with spin 8 j = i_1 ∧ j ≠ i, ∫ (x : Config 16), wr r ‖![x i, x j] 0 - ![x i, x j] 1‖ * ψ x ^ 2
    rw [← sum_pairs_by_spin] at k
    --> k : … ≤ ∑ i, ∑ j < i, ((∫ (x : Config 16), …) + ∫ (x : Config 16), wr r ‖![x j, x i] 0 - ![x j, x i] 1‖ * ψ x ^ 2)
    refine le_of_eq_of_le ?_ (k.trans_eq ?_)
    --> ⊢ … = ∑ i ∈ range 2, ∑ i_1 ∈ range 2, ∑ a, ∑ b, M a b * spinRdm₂ 8 ψ i i_1 (fo r ↑a.1) (fo r ↑a.2) (fo r ↑b.1) (fo r ↑b.2)
    · simp [hM, hΓ, sum_range_succ, mul_add, sum_add_distrib]
    --> ⊢ ∑ i, ∑ j < i, ((∫ (x : Config 16), wr r ‖![x i, x j] 0 - ![x i, x j] 1‖ * ψ x ^ 2) + ∫ (x : Config 16), wr r ‖![x j, x i] 0 - ![x j, x i] 1‖ * ψ x ^ 2) = …
    · simp only [mul_sum]; refine sum_congr rfl fun i _ => sum_congr rfl fun j _ => ?_
      --> i : Fin 16;  x✝¹ : i ∈ univ;  j : Fin 16;  x✝ : j ∈ Iio i
      --> ⊢ (∫ (x : Config 16), wr r ‖![x i, x j] 0 - ![x i, x j] 1‖ * ψ x ^ 2) + ∫ (x : Config 16), wr r ‖![x j, x i] 0 - ![x j, x i] 1‖ * ψ x ^ 2 = 2 * ∫ (x : Fin 16 → Space), wr r ‖x i - x j‖ * ψ x ^ 2
      simp [two_mul, norm_sub_rev]
  have e3 : (S4 fun p q s t : Fin (no r) => Y2 r p q s t * cx b Γ p q s t) = 2 * _ :=
    sym4 bb (fun p q s t => Y0 r p q s t) (cx b Γ) (D.cx bb).sw fun _ _ _ _ => by simp only [cx, bb]; /-> x✝³ x✝² x✝¹ x✝ : Fin (no r)  ⊢ (long) -/ ring
  --> e3 : (S4 fun p q s t => Y2 r ↑p ↑q ↑s ↑t * cx b Γ p q s t) = 2 * S4 fun p q s t => Y0 r ↑p ↑q ↑s ↑t * cx b Γ p q s t
  have e4 : 0 ≤ S0 r + ∑ p : Fin (no r), ∑ q : Fin (no r), S1 r p q * cx1 b g p q + S4 fun p q s t : Fin (no r) => Y0 r p q s t * cx b Γ p q s t := by
    have d (y) := ZT_dual (X := Fin (no r) × Fin (no r)) r y (·.1) (·.2)
    --> d : ∀ (y : ℕ), Dual fun a b => ZT r y ↑a.1 ↑a.2 ↑b.1 ↑b.2
    have d' (y) := ZT_dual (X := Fin (no r)) r y (·) fun _ => 0
    --> d' : ∀ (y : ℕ), Dual fun a b => ZT r y (↑a) 0 (↑b) 0
    refine ((D.cx bb).sos (fun p q s t => ZT r 0 p q s t) (fun p q s t => ZT r 1 p q s t) (fun p q s t => ZT r 2 p q s t)
      (fun p q => if om r p = om r q then zC r p q else 0) (fun p q => Z1 r 3 p q) (fun p q => Z1 r 4 p q) (fun p q => Z1 r 5 p q) (d 0) (d 1) (d 2) (d' 3) (d' 4) (d' 5)).trans_eq ?_
    have a (p q) : ∑ s : Fin (no r), ∑ t : Fin (no r), ZT r 0 p q s t * (if om r s = om r t then zC r s t else 0) = AC r p q := by simp [AC, sum_range]
    have a' (p q) : ∑ s : Fin (no r), ∑ t : Fin (no r), ZT r 0 s t p q * (if om r s = om r t then zC r s t else 0) = AC r p q := by
      rw [← a]; congr! 3; /-> x✝¹ : Fin (no r);  a✝¹ : x✝¹ ∈ univ;  x✝ : Fin (no r);  a✝ : x✝ ∈ univ  ⊢ ZT r 0 (↑x✝¹) (↑x✝) p q = ZT r 0 p q ↑x✝¹ ↑x✝ -/ exact ZT_c ..
    simp only [a, a']
    simp only [S0, S1, Y0, sum_range, dd, Fin.val_inj, ite_mul, one_mul, zero_mul]
  have e5 : ∑ p : Fin (no r), ∑ q : Fin (no r), S1 r p q * cx1 b g p q ≤ ∑ p : Fin (no r), ∑ q : Fin (no r), hP r p q * g p q := by
    have k (s) := (sum_spinRdm₁_mem s P h.trial.rapid (fun p _ => fr p) (L.2.2.2.1 r hr)).1
    --> k : ∀ (s : ℕ), 0 ≤ ∑ a ∈ range (no r), ∑ b ∈ range (no r), (hP r a b - (S1 r a b + S1 r (ob r a) (ob r b)) / 2) * spinRdm₁ 8 ψ s (fo r a) (fo r b)
    have k := add_nonneg (k 0) (k 1)
    --> k : 0 ≤ ∑ a ∈ range (no r), ∑ b ∈ range (no r), … * spinRdm₁ 8 ψ 0 (fo r a) (fo r b) + ∑ a ∈ range (no r), ∑ b ∈ range (no r), (hP r a b - (S1 r a b + S1 r (ob r a) (ob r b)) / 2) * spinRdm₁ 8 ψ 1 (fo r a) (fo r b)
    have hg' (p q : Fin (no r)) : spinRdm₁ 8 ψ 0 (fo r p) (fo r q) + spinRdm₁ 8 ψ 1 (fo r p) (fo r q) = g p q := by simp [hg]
    simp only [← sum_add_distrib, ← mul_add, sum_range, hg'] at k
    --> k : 0 ≤ ∑ x, ∑ x_1, (hP r ↑x ↑x_1 - (S1 r ↑x ↑x_1 + S1 r (ob r ↑x) (ob r ↑x_1)) / 2) * g x x_1
    have bj := Function.Involutive.bijective bb
    --> bj : Function.Bijective b
    have a : ∑ p : Fin (no r), ∑ q : Fin (no r), S1 r (ob r p) (ob r q) * g p q = ∑ p : Fin (no r), ∑ q : Fin (no r), S1 r p q * g (b p) (b q) :=
      Fintype.sum_bijective b bj _ _ fun _ => Fintype.sum_bijective b bj _ _ fun _ => by rw [bb, bb]
    simp only [cx1, sub_mul, div_mul_eq_mul_div, ← mul_div_assoc, add_mul, mul_add, sum_sub_distrib, ← sum_div, sum_add_distrib] at k ⊢
    --> k : 0 ≤ ∑ x, ∑ x_1, hP r ↑x ↑x_1 * g x x_1 - (∑ x, ∑ x_1, S1 r ↑x ↑x_1 * g x x_1 + ∑ x, ∑ x_1, S1 r (ob r ↑x) (ob r ↑x_1) * g x x_1) / 2
    --> ⊢ (∑ x, ∑ x_1, S1 r ↑x ↑x_1 * g x x_1 + ∑ x, ∑ x_1, S1 r ↑x ↑x_1 * g (b x) (b x_1)) / 2 ≤ ∑ p, ∑ q, hP r ↑p ↑q * g p q
    linarith
  have e6 := ((((wI h (.const 1)).mul (En r - 120 * cw r - ∑ t ∈ range (ng r 4), oE r t + 16 * (kap r 0 + kap r 1))).add
    (HasI.sum univ fun i _ => wI (V := fun x => vL r (x i)) h (by unfold vL; fun_prop))).add (HasI.sum univ fun i _ => HasI.sum (Iio i) fun j _ => wI h (wr_w r i j))).le
    (wI h (Weight.molecule 8 (geo r))) ((pot_le G L hr).mono fun x hx => by
      --> x : Config 16
      --> hx : En r - 120 * cw r - ∑ t ∈ range (ng r 4), oE r t + 16 * (kap r 0 + kap r 1) + ∑ i, vL r (x i) + ∑ i, ∑ j < i, wr r ‖x i - x j‖ ≤ (molecule 16 8 (geo r)).potential x
      --> ⊢ (En r - 120 * cw r - ∑ t ∈ range (ng r 4), oE r t + 16 * (kap r 0 + kap r 1)) * (1 * ψ x ^ 2) + ∑ i, vL r (x i) * ψ x ^ 2 + ∑ i, ∑ i_1 < i, wr r ‖x i - x i_1‖ * ψ x ^ 2 ≤ (molecule 16 8 (geo r)).potential x * ψ x ^ 2
      simp only [← sum_mul]; /-> ⊢ … + (∑ i, vL r (x i)) * ψ x ^ 2 + (∑ i, ∑ i_1 < i, wr r ‖x i - x i_1‖) * ψ x ^ 2 ≤ … -/ linarith [mul_le_mul_of_nonneg_right hx (sq_nonneg (ψ x))])
  --> e6 : (((En r - 120 * cw r - ∑ t ∈ range (ng r 4), oE r t + 16 * (kap r 0 + kap r 1)) * ∫ (x : Config 16), 1 * ψ x ^ 2) + ∑ i, ∫ (x : Config 16), vL r (x i) * ψ x ^ 2) + ∑ i, ∑ i_1 < i, ∫ (x : Config 16), wr r ‖x i - x i_1‖ * ψ x ^ 2 ≤ ∫ (x : Config 16), (molecule 16 8 (geo r)).potential x * ψ x ^ 2
  simp only [one_mul, n1] at e6
  --> e6 : ((En r - 120 * cw r - ∑ t ∈ range (ng r 4), oE r t + 16 * (kap r 0 + kap r 1)) * 1 + ∑ i, ∫ (x : Config 16), vL r (x i) * ψ x ^ 2) + ∑ i, ∑ i_1 < i, ∫ (x : Config 16), wr r ‖x i - x i_1‖ * ψ x ^ 2 ≤ ∫ (x : Config 16), (molecule 16 8 (geo r)).potential x * ψ x ^ 2
  rw [en_eq r h]
  --> ⊢ Elow r ≤ (∑ i, ∫ (x : Config 16), gradSqOf i ψ x) / 2 + ∫ (x : Fin 16 → Space), (molecule 16 8 (geo r)).potential x * ψ x ^ 2
  linarith [L.2.2.2.2.1 r hr]
end NN
end
end

-- Module Main
theorem Facts.Rad (h : _root_.Facts) : Rad.Facts :=
  ⟨h.1, h.2.1, trivial⟩
theorem Facts.One (h : _root_.Facts) : One.Facts :=
  ⟨h.2.2.1, h.2.2.2.1, h.2.2.2.2.1, trivial⟩
theorem Facts.Leh (h : _root_.Facts) : Leh.Facts :=
  ⟨h.2.2.2.2.2.1, h.2.2.2.2.2.2.1, h.2.2.2.2.2.2.2.1, h.2.2.2.2.2.2.2.2.1, trivial⟩
theorem Facts.Eri (h : _root_.Facts) : Eri.Facts :=
  ⟨h.2.2.2.2.2.2.2.2.2.1, h.2.2.2.2.2.2.2.2.2.2.1, h.2.2.2.2.2.2.2.2.2.2.2.1, trivial⟩
theorem Facts.Geo (h : _root_.Facts) : Geo.Facts :=
  ⟨h.2.2.2.2.2.2.2.2.2.2.2.2.1, trivial⟩
theorem Facts.Up (h : _root_.Facts) : Up.Facts := …  -- left out, as it's much like another proof
theorem Facts.Blk (h : _root_.Facts) : Blk.Facts := …  -- left out, as it's much like another proof
theorem Facts.Low (h : _root_.Facts) : Low.Facts :=
  ⟨h.2.2.2.2.2.2.2.2.2.2.2.2.2.2.2.2.2.2.2.2.2.2.1, h.2.2.2.2.2.2.2.2.2.2.2.2.2.2.2.2.2.2.2.2.2.2.2.1, h.2.2.2.2.2.2.2.2.2.2.2.2.2.2.2.2.2.2.2.2.2.2.2.2.1, h.2.2.2.2.2.2.2.2.2.2.2.2.2.2.2.2.2.2.2.2.2.2.2.2.2.1, h.2.2.2.2.2.2.2.2.2.2.2.2.2.2.2.2.2.2.2.2.2.2.2.2.2.2.1, trivial⟩
section
theorem NN.both (h : Facts) : Numerics.Elow 0 - Numerics.Eup 1 ≤ quantity ∧ quantity < Numerics.Eup 0 - Numerics.Elow 1 := by
  have l := @NN.lower h.One h.Eri h.Blk h.Rad h.Leh h.Geo h.Low
  --> l : ∀ {r : ℕ}, r < 2 → Numerics.Elow r ≤ (molecule 16 8 (geo r)).groundEnergy
  have u := @NN.upper h.One h.Eri h.Geo h.Up
  --> u : ∀ {r : ℕ}, r < 2 → (molecule 16 8 (geo (r + 2))).groundEnergy < Numerics.Eup r
  have a : NN.geo 0 = geometryA ∧ NN.geo (0+2) = geometryA ∧ NN.geo 1 = geometryB ∧ NN.geo (1+2) = geometryB := by
    norm_num [NN.geo, NN.ax, Numerics.zc, geometryA, geometryB]
  have l0 := l two_pos; have l1 := l one_lt_two; have u0 := u two_pos; have u1 := u one_lt_two
  --> l0 : Numerics.Elow 0 ≤ (molecule 16 8 (geo 0)).groundEnergy
  --> l1 : Numerics.Elow 1 ≤ (molecule 16 8 (geo 1)).groundEnergy
  --> u0 : (molecule 16 8 (geo (0 + 2))).groundEnergy < Numerics.Eup 0
  --> u1 : (molecule 16 8 (geo (1 + 2))).groundEnergy < Numerics.Eup 1
  rw [a.1] at l0; rw [a.2.1] at u0; rw [a.2.2.1] at l1; rw [a.2.2.2] at u1
  --> l0 : Numerics.Elow 0 ≤ (molecule 16 8 geometryA).groundEnergy
  --> l1 : Numerics.Elow 1 ≤ (molecule 16 8 geometryB).groundEnergy
  --> u0 : (molecule 16 8 geometryA).groundEnergy < Numerics.Eup 0
  --> u1 : (molecule 16 8 geometryB).groundEnergy < Numerics.Eup 1
  unfold quantity; /-> ⊢ Numerics.Elow 0 - Numerics.Eup 1 ≤ (molecule 16 8 geometryA).groundEnergy - (molecule 16 8 geometryB).groundEnergy ∧ (molecule 16 8 geometryA).groundEnergy - (molecule 16 8 geometryB).groundEnergy < Numerics.Eup 0 - Numerics.Elow 1 -/ constructor <;> linarith

theorem main : Facts → Claim (-1.08090) ∧ ¬Claim (1.08817) := fun h => by
  --> ⊢ Claim (-1.08090) ∧ ¬Claim 1.08817
  obtain ⟨a, b⟩ := NN.both h
  --> a : Numerics.Elow 0 - Numerics.Eup 1 ≤ quantity;  b : quantity < Numerics.Eup 0 - Numerics.Elow 1
  norm_num [Numerics.Elow, Numerics.Eup] at a b
  --> a : -(10809 / 10000) ≤ quantity;  b : quantity < 108817 / 100000
  unfold Claim; /-> ⊢ -1.08090 ≤ quantity ∧ ¬1.08817 ≤ quantity -/ constructor <;> linarith
end
```
